# Be₂He²⁺: determinant weight: bounds proved in Lean

## Problem

I want rigorous lower and upper bounds on the weight of the leading determinant in the lowest state of the complex He·Be²⁺·Be, among the states with 4 of the 8 spins up. That is the largest squared overlap with a normalised Slater determinant of real orbitals, each with spin up or spin down, where the two spins may have different orbitals. The Hamiltonian is the nonrelativistic Coulomb one, with fixed point nuclei, whose positions the Lean file below gives in bohr. If the lowest level is degenerate, I want the least value over its real wave functions.

## Result

The exact value is between 0 and 0.99999999999998954.

## The claim in Lean 4

```lean
import Mathlib

open MeasureTheory

abbrev Space := EuclideanSpace ℝ (Fin 3)

/-- `N` quantum particles: their masses, their potential energy, and a condition on their wave function. -/
structure Particles (N : ℕ) where
  mass : Fin N → ℝ
  potential : (Fin N → Space) → ℝ
  Allowed : ((Fin N → Space) → ℝ) → Prop

def Particles.IsState {N : ℕ} (S : Particles N) (ψ : (Fin N → Space) → ℝ) : Prop :=
  ContDiff ℝ (⊤ : ℕ∞) ψ ∧ HasCompactSupport ψ ∧ S.Allowed ψ ∧ ∫ x, ψ x ^ 2 = 1

noncomputable def kinetic {N : ℕ} (mass : Fin N → ℝ) (ψ : (Fin N → Space) → ℝ)
    (x : Fin N → Space) : ℝ :=
  ∑ i, ∑ k, fderiv ℝ ψ x (Pi.single i (EuclideanSpace.single k 1)) ^ 2 / (2 * mass i)

noncomputable def Particles.energy {N : ℕ} (S : Particles N) (ψ : (Fin N → Space) → ℝ) : ℝ :=
  ∫ x, (kinetic S.mass ψ x + S.potential x * ψ x ^ 2)

noncomputable def Particles.groundEnergy {N : ℕ} (S : Particles N) : ℝ :=
  sInf (S.energy '' {ψ | S.IsState ψ})

/-- The Pauli principle for electrons, of which the first `up` have spin up and the rest spin down. -/
def Pauli {N : ℕ} (up : ℕ) (ψ : (Fin N → Space) → ℝ) : Prop :=
  ∀ i j : Fin N, i ≠ j → (i.val < up ↔ j.val < up) → ∀ x, ψ (x ∘ Equiv.swap i j) = -ψ x

/-- The Coulomb energy of electrons at `x`, among nuclei given as (charge, position). -/
noncomputable def coulomb {N : ℕ} (nuclei : List (ℝ × Space)) (x : Fin N → Space) : ℝ :=
  ∑ i, ((∑ j ∈ Finset.Iio i, 1 / ‖x i - x j‖) - (nuclei.map fun n => n.1 / ‖x i - n.2‖).sum)

/-- The Coulomb repulsion of the nuclei, with each pair counted once. -/
noncomputable def nuclearRepulsion : List (ℝ × Space) → ℝ
  | [] => 0
  | n :: rest => (rest.map fun m => n.1 * m.1 / ‖n.2 - m.2‖).sum + nuclearRepulsion rest

/-- `N` electrons, `up` of them with spin up, among fixed nuclei. -/
noncomputable def molecule (N up : ℕ) (nuclei : List (ℝ × Space)) : Particles N where
  mass _ := 1
  potential x := coulomb nuclei x + nuclearRepulsion nuclei
  Allowed := Pauli up

/-- The same particles, with a further condition on their wave function. -/
def Particles.restrict {N : ℕ} (S : Particles N) (P : ((Fin N → Space) → ℝ) → Prop) : Particles N :=
  { S with Allowed := fun ψ => S.Allowed ψ ∧ P ψ }

/-- The same particles, with `V` added to their potential energy. -/
def Particles.perturb {N : ℕ} (S : Particles N) (V : (Fin N → Space) → ℝ) : Particles N :=
  { S with potential := fun x => S.potential x + V x }

/-- The energy levels, by the min-max principle. They are counted from 0, with multiplicity. -/
noncomputable def Particles.level {N : ℕ} (S : Particles N) (k : ℕ) : ℝ :=
  sInf {E | ∃ ψ : Fin (k + 1) → (Fin N → Space) → ℝ, ∀ c : Fin (k + 1) → ℝ, ∑ a, c a ^ 2 = 1 →
    S.IsState (∑ a, c a • ψ a) ∧ S.energy (∑ a, c a • ψ a) ≤ E}

noncomputable def mean {N : ℕ} (f ψ : (Fin N → Space) → ℝ) : ℝ :=
  ∫ x, f x * ψ x ^ 2

/-- The value of `A` in the ground state, or its least value if there are several: the lower limit of
`A ψ` as the energy of `ψ` tends to the lowest. -/
noncomputable def Particles.groundValue {N : ℕ} (S : Particles N) (A : ((Fin N → Space) → ℝ) → ℝ) : ℝ :=
  sSup {a | ∃ ε > 0, ∀ ψ, S.IsState ψ → S.energy ψ ≤ S.groundEnergy + ε → a ≤ A ψ}

/-- The Slater determinant in which the first `up` orbitals have spin up and the rest spin down. -/
noncomputable def determinant {N : ℕ} (up : ℕ) (φ : Fin N → Space → ℝ) (x : Fin N → Space) : ℝ :=
  Matrix.det (Matrix.of fun i j : Fin N => if (i.val < up ↔ j.val < up) then φ j (x i) else 0)

/-- The supremum of the squared overlap of `ψ` with a normalised Slater determinant. -/
noncomputable def determinantWeight {N : ℕ} (up : ℕ) (ψ : (Fin N → Space) → ℝ) : ℝ :=
  sSup {w | ∃ φ : Fin N → Space → ℝ, (∀ j, MemLp (φ j) 2) ∧ (∫ x, determinant up φ x ^ 2) = 1 ∧
    w = (∫ x, determinant up φ x * ψ x) ^ 2}

noncomputable def nuclei : List (ℝ × Space) :=
  [(2, !₂[4.144, 0.609, 0]), (4, !₂[-3.985, 0.115, 0]), (4, !₂[1.913, -0.42, 0])]

noncomputable def quantity : ℝ :=
  (molecule 8 4 nuclei).groundValue (determinantWeight 4)

def Claim (bound : ℝ) : Prop :=
  bound ≤ quantity
```

## Numerical facts

These assertions were checked in ball arithmetic. The proof assumes them, as the proposition `Facts` about exact real numbers, with their definitions in the namespace `Numerics`. A body of `...` stands for an array in the certificate.

```python
# Left out here: 64 repetitive lines, which define qm_gauss_derivative, qm_gauss_coefficient, qm_boys_down, qm_hermite_coulomb, qm_expansion, qm_product, qm_overlap, qm_slopes, qm_triple, ex, ce.

def co(i: Nat, p: Nat) -> Real: ...
def ov(p: Nat, q: Nat, k: Nat) -> Real:
    return qm_overlap(ex(p), ce(p, k), 0, ex(q), ce(q, k), 0)
def sl(p: Nat, q: Nat, k: Nat) -> Real:
    return qm_slopes(ex(p), ce(p, k), 0, ex(q), ce(q, k), 0)
@table(18, 18, 3)
def pr(p: Nat, q: Nat, k: Nat) -> Real:
    return qm_product(ex(p), ce(p, k), 0, ex(q), ce(q, k), 0, 0)
def pc(p: Nat, q: Nat, k: Nat) -> Real:
    return (ex(p) * ce(p, k) + ex(q) * ce(q, k)) / (ex(p) + ex(q))
def SS(p: Nat, q: Nat) -> Real:
    return ov(p, q, 0) * ov(p, q, 1) * ov(p, q, 2)
def hs(p: Nat, q: Nat, x: Real) -> Real:
    return pr(p, q, 0) * (pr(p, q, 1) * (pr(p, q, 2) * x))
def att(p: Nat, q: Nat, x: Real, y: Real) -> Real:
    return 2 * pi / (ex(p) + ex(q)) * hs(p, q, qm_hermite_coulomb(ex(p) + ex(q), 0, 0, 0, pc(p, q, 0) - x, pc(p, q, 1) - y, pc(p, q, 2)))
def hh(p: Nat, q: Nat) -> Real:
    return (sl(p, q, 0) * ov(p, q, 1) * ov(p, q, 2) + ov(p, q, 0) * sl(p, q, 1) * ov(p, q, 2) + ov(p, q, 0) * ov(p, q, 1) * sl(p, q, 2)) / 2 - (2 * att(p, q, 4.144, 0.609) + 4 * att(p, q, -3.985, 0.115) + 4 * att(p, q, 1.913, -0.42))
def gg(p: Nat, q: Nat, r: Nat, s: Nat) -> Real:
    a = ex(p) + ex(q)
    b = ex(r) + ex(s)
    return 2 * pi ** 2 * sqrt(pi / (a + b)) / (a * b) * hs(p, q, hs(r, s, qm_hermite_coulomb(a * b / (a + b), 0, 0, 0, pc(p, q, 0) - pc(r, s, 0), pc(p, q, 1) - pc(r, s, 1), pc(p, q, 2) - pc(r, s, 2))))
@table(4, 4)
def WW(i: Nat, j: Nat) -> Real:
    return sum(co(j, p) * sum(SS(p, q) * co(i, q) for q in range(18)) for p in range(18)) - sum(WW(k, j) * WW(k, i) / WW(k, k) for k in range(i))
@table(4, 18)
def UU(i: Nat, p: Nat) -> Real:
    return (co(i, p) - sum(WW(k, i) / sqrt(WW(k, k)) * UU(k, p) for k in range(i))) / sqrt(WW(i, i))
@table(18, 18)
def PP(p: Nat, q: Nat) -> Real:
    return sum(UU(i, p) * UU(i, q) for i in range(4))
assert all(0 < ex(p) for p in range(18))
assert all(0 < WW(i, i) for i in range(4))
assert show(sum((PP(p, q) + PP(p, q)) * hh(p, q) for p in range(18) for q in range(18)) + sum(((PP(p, q) + PP(p, q)) * (PP(r, s) + PP(r, s)) - PP(p, s) * PP(q, r) - PP(p, s) * PP(q, r)) * gg(p, q, r, s) for p in range(18) for q in range(18) for r in range(18) for s in range(18)) / 2) < -38
```

The certificate's arrays, by value or by size: ex = [38.4, 5.77, 1.24, 0.3, 264.6, 39.8, 9.0, 2.45, 0.73, 0.19, 0.065, 264.6, 39.8, 9.0, 2.45, 0.73, 0.19, 0.065]; ce: 18 × 3; co: 4 × 18.

The calls to `show` printed:

```text
[-38.06134871250697554868954 +/- 2.67e-24]
```

## Proof

Comments that start with `-->` or `/->` are Lean's own output: what is new in the first goal and its hypotheses before the next tactic, apart from very long entries. In them, … is a subterm that hasn't changed since that goal or hypothesis was last shown.

```lean
-- Left out here: 1021 repetitive declarations (Config, unit, unitOf, …, groundValue_mem_of_tilt).
section
noncomputable section
namespace Sol
open QM Finset Filter Topology Real

abbrev X := Config 4
abbrev Y := X × X
abbrev Z := Y × Y
instance msZ : MeasureSpace Z := @Measure.prod.measureSpace Y Y _ _
instance borelY : BorelSpace Y := inferInstance
instance haarY : (volume : Measure Y).IsAddHaarMeasure := Measure.prod.instIsAddHaarMeasure _ _
instance haarZ : (volume : Measure (Y × Y)).IsAddHaarMeasure := Measure.prod.instIsAddHaarMeasure _ _
def ga (t : ℝ) (c x : Space) : ℝ := exp (-t * ‖x-c‖^2)
def FF (t : ℝ) (c : Space) (x : X) : ℝ := ∑ i, ga t c (x i)
def W (z : Y) : ℝ := ∑ i, ∑ j, 1 / ‖z.1 i - z.2 j‖
variable {t u : ℝ} {c : Space}
lemma ga_pos (t c x) : 0 < ga t c x := exp_pos _
lemma ga_le (h : 0 ≤ t) (c x) : ga t c x ≤ 1 := exp_le_one_iff.2 (by nlinarith [sq_nonneg ‖x-c‖])
@[fun_prop] lemma ga_smooth : ContDiff ℝ (⊤ : ℕ∞) (ga t c) :=
  (contDiff_const.mul ((contDiff_id.sub contDiff_const).norm_sq ℝ)).exp
@[fun_prop] lemma ga_diff : Differentiable ℝ (ga t c) := ga_smooth.differentiable (by simp)
@[fun_prop] lemma ga_cont : Continuous (ga t c) := ga_smooth.continuous
lemma ga_slow (h : 0 ≤ t) (c) : Slow (ga t c) := .of_bounded ga_cont.measurable 1 fun x => by
  rw [abs_of_pos (ga_pos ..)]; exact ga_le h ..
lemma FF_slow (h : 0 ≤ t) (c) : Slow (FF t c) := .sum _ fun i _ => (ga_slow h c).comp (by fun_prop)
lemma w_pair (i j : Fin 4) : Weight₂ fun z : Y => 1 / ‖z.1 i - z.2 j‖ := by
  simp only [one_div]
  --> ⊢ Weight₂ fun z => ‖z.1 i - z.2 j‖⁻¹
  exact Weight₂.inv_norm (Onto.clm ((ContinuousLinearMap.proj i).comp (.fst ℝ X X) - (ContinuousLinearMap.proj j).comp (.snd ℝ X X) : Y →L[ℝ] Space) fun y => ⟨(fun _ => y, 0), by simp⟩)
lemma W_w : Weight₂ W := .sum _ fun i _ => .sum _ fun j _ => w_pair i j

lemma schur {A : Type} {K : A → A → ℝ} (h : PosKernel K) (o : A) (ho : 0 < K o o) :
    PosKernel fun x y => K x y - K x o * K y o / K o o := by
  refine ⟨fun x y => by rw [h.symm x y, mul_comm], fun n c x => ?_⟩
  --> n : ℕ;  c : Fin n → ℝ;  x : Fin n → A
  --> ⊢ 0 ≤ ∑ i, ∑ j, c i * (K (x i) (x j) - K (x i) o * K (x j) o / K o o) * c j
  set S := ∑ i, c i * K (x i) o with hS
  have := h.nonneg (n+1) (Fin.cons (-S / K o o) c) (Fin.cons o x)
  --> this : 0 ≤ ∑ i, ∑ j, Fin.cons (-S / K o o) c i * K (Fin.cons o x i) (Fin.cons o x j) * Fin.cons (-S / K o o) c j
  have e : ∑ i, K o (x i) * c i = S := sum_congr rfl fun i _ => by rw [h.symm, mul_comm]
  simp only [Fin.sum_univ_succ, Fin.cons_zero, Fin.cons_succ, sum_add_distrib, ← sum_mul, mul_assoc (-S / K o o), ← mul_sum, e, ← hS] at this
  --> this : 0 ≤ (-S / K o o * K o o + S) * (-S / K o o) + (-S / K o o * S + ∑ x_1, ∑ x_2, c x_1 * K (x x_1) (x x_2) * c x_2)
  have e2 : ∑ i, ∑ j, c i * (K (x i) o * K (x j) o / K o o) * c j = S * S / K o o := by
    rw [hS, sum_mul_sum]; simp only [sum_div]; congr! 2; /-> x✝¹ : Fin n;  a✝¹ : x✝¹ ∈ univ;  x✝ : Fin n;  a✝ : x✝ ∈ univ  ⊢ c x✝¹ * (K (x x✝¹) o * K (x x✝) o / K o o) * c x✝ = c x✝¹ * K (x x✝¹) o * (c x✝ * K (x x✝) o) / K o o -/ ring
  simp only [mul_sub, sub_mul, sum_sub_distrib, e2]
  --> ⊢ 0 ≤ ∑ x_1, ∑ x_2, c x_1 * K (x x_1) (x x_2) * c x_2 - S * S / K o o
  refine this.trans_eq ?_
  --> ⊢ (-S / K o o * K o o + S) * (-S / K o o) + (-S / K o o * S + …) = ∑ x_1, ∑ x_2, c x_1 * K (x x_1) (x x_2) * c x_2 - S * S / K o o
  field_simp; /-> ⊢ -(S ^ 2 * (-1 + 1)) + (-S ^ 2 + K o o * …) = K o o * … - S ^ 2 -/ ring

lemma gauss_ker {s k : ℝ} (hu : 0 < u) (hs : 0 < s) (hk : 0 < k) (h : k^2*s^4 ≤ 2*s^2-1) :
    PosKernel fun x y : Space => exp (-(u*s)^2 * ‖x-y‖^2) - k^3 * (ga (u^2) c x * ga (u^2) c y) := by
  have h0 : 0 < 2*s^2-1 := lt_of_lt_of_le (by positivity) h
  obtain ⟨q, hq, e⟩ : ∃ q, 0 < q ∧ q^2 = 2*s^2-1 := ⟨_, sqrt_pos.2 h0, sq_sqrt h0.le⟩
  have kq : k ≤ q/s^2 := by rw [le_div_iff₀ (by positivity)]; /-> ⊢ k * s ^ 2 ≤ q -/ exact le_of_sq_le_sq (by linarith) hq.le
  have K := posKernel_cloud_overlap (fun o : Option Space => o.elim c id) (s := fun o => o.elim ((q/(u*s))^2/2) fun _ => (1/(u*s))^2/2) (by rintro (_|_) <;> dsimp <;> positivity)
  --> K : PosKernel fun x y => rexp (-‖x.elim c id - y.elim c id‖ ^ 2 / ((x.elim ((q / (u * s)) ^ 2 / 2) fun x => (1 / (u * s)) ^ 2 / 2) + y.elim ((q / (u * s)) ^ 2 / 2) fun x => (1 / (u * s)) ^ 2 / 2)) / √((x.elim ((q / (u * s)) ^ 2 / 2) fun x => (1 / (u * s)) ^ 2 / 2) + y.elim ((q / (u * s)) ^ 2 / 2) fun x => (1 / (u * s)) ^ 2 / 2) ^ 3
  have e1 : (1/(u*s))^2/2 + (q/(u*s))^2/2 = (1/u)^2 := by field_simp; /-> ⊢ 1 + q ^ 2 = s ^ 2 * 2 -/ linarith
  refine ((((schur K none (by dsimp; positivity)).comp some).const_mul (a := (1/(u*s))^3) (by positivity)).add ((posKernel_rank_one (ga (u^2) c)).const_mul (a := (q/s^2)^3-k^3) (by rw [sub_nonneg]; gcongr))).congr fun x y => ?_
  --> x y : Space  ⊢ (long)
  have e2 (a b : ℝ) : -a/(1/b)^2 = -b^2*a := by simp [mul_comm]
  simp (disch := positivity) only [Option.elim, id, add_halves, e1, sqrt_sq, e2, sub_self, norm_zero, ga, zero_pow, neg_zero, zero_div, exp_zero]
  --> ⊢ (1 / (u * s)) ^ 3 * (rexp (-(u * s) ^ 2 * ‖x - y‖ ^ 2) / (1 / (u * s)) ^ 3 - rexp (-u ^ 2 * ‖x - c‖ ^ 2) / (1 / u) ^ 3 * (rexp (-u ^ 2 * ‖y - c‖ ^ 2) / (1 / u) ^ 3) / (1 / (q / (u * s)) ^ 3)) + ((q / s ^ 2) ^ 3 - k ^ 3) * (rexp (-u ^ 2 * ‖x - c‖ ^ 2) * rexp (-u ^ 2 * ‖y - c‖ ^ 2)) = rexp (-(u * s) ^ 2 * ‖x - y‖ ^ 2) - k ^ 3 * (rexp (-u ^ 2 * ‖x - c‖ ^ 2) * rexp (-u ^ 2 * ‖y - c‖ ^ 2))
  field_simp; /-> ⊢ s ^ 6 * rexp (-(u ^ 2 * s ^ 2 * ‖x - y‖ ^ 2)) - rexp (-(u ^ 2 * ‖x - c‖ ^ 2)) * rexp (-(u ^ 2 * ‖y - c‖ ^ 2)) * q ^ 3 + rexp (-(u ^ 2 * ‖x - c‖ ^ 2)) * rexp (-(u ^ 2 * ‖y - c‖ ^ 2)) * (q ^ 3 - s ^ 6 * k ^ 3) = s ^ 6 * (rexp (-(u ^ 2 * s ^ 2 * ‖x - y‖ ^ 2)) - rexp (-(u ^ 2 * ‖x - c‖ ^ 2)) * rexp (-(u ^ 2 * ‖y - c‖ ^ 2)) * k ^ 3) -/ ring

def KK (u : ℝ) (c : Space) (a m : ℝ) := PosKernel fun x y : Space => softCoulomb (u*a) ‖x-y‖ - 2/√π*u*m * (ga (u^2) c x * ga (u^2) c y)
lemma KK.step {a m : ℝ} (h : KK u c a m) (hu : 0 < u) (b k : ℝ)
    (H : 0 < a ∧ a ≤ b ∧ 0 < k ∧ k^2*a^4 ≤ 2*a^2-1 ∧ k^2*b^4 ≤ 2*b^2-1 := by norm_num) : KK u c b (m+(b-a)*k^3) := by
  obtain ⟨ha, hab, hk, h1, h2⟩ := H
  --> ha : 0 < a;  hab : a ≤ b;  hk : 0 < k;  h1 : k ^ 2 * a ^ 4 ≤ 2 * a ^ 2 - 1
  --> h2 : k ^ 2 * b ^ 4 ≤ 2 * b ^ 2 - 1
  have := PosKernel.integral (m := volume.restrict (Set.Ioc a b)) (ae_restrict_of_forall_mem measurableSet_Ioc fun s hs => gauss_ker (c := c) hu (ha.trans hs.1) hk (by
    --> s : ℝ;  hs : s ∈ Set.Ioc a b  ⊢ k ^ 2 * s ^ 4 ≤ 2 * s ^ 2 - 1
    have : a^2 ≤ s^2 := by nlinarith [hs.1]
    have : s^2 ≤ b^2 := by nlinarith [hs.1, hs.2]
    rcases le_total (k^2*(s^2+a^2)) 2 with q | q
    --> q : k ^ 2 * (s ^ 2 + a ^ 2) ≤ 2
    · nlinarith
    --> q : 2 ≤ k ^ 2 * (s ^ 2 + a ^ 2)
    · have : 2 ≤ k^2*(s^2+b^2) := by nlinarith [sq_nonneg k]
      nlinarith)) fun x y => Continuous.integrableOn_Ioc (by fun_prop)
  --> this : PosKernel fun x y => ∫ (t : ℝ) in Set.Ioc a b, rexp (-(u * t) ^ 2 * ‖x - y‖ ^ 2) - k ^ 3 * (ga (u ^ 2) c x * ga (u ^ 2) c y)
  refine (PosKernel.add h (this.const_mul (a := 2/√π*u) (by positivity))).congr fun x y => ?_
  --> x y : Space
  --> ⊢ softCoulomb (u * a) ‖x - y‖ - 2 / √π * u * m * (ga (u ^ 2) c x * ga (u ^ 2) c y) + 2 / √π * u * ∫ (t : ℝ) in Set.Ioc a b, rexp (-(u * t) ^ 2 * ‖x - y‖ ^ 2) - k ^ 3 * (ga (u ^ 2) c x * ga (u ^ 2) c y) = softCoulomb (u * b) ‖x - y‖ - 2 / √π * u * (m + (b - a) * k ^ 3) * (ga (u ^ 2) c x * ga (u ^ 2) c y)
  rw [← intervalIntegral.integral_of_le hab, intervalIntegral.integral_sub, intervalIntegral.integral_comp_mul_left (fun s => exp (-s^2*‖x-y‖^2)) hu.ne', ← intervalIntegral.integral_interval_sub_left (a := 0)]
  --> ⊢ … + 2 / √π * u * (u⁻¹ • ((∫ (x_1 : ℝ) in 0..u * b, rexp (-x_1 ^ 2 * ‖x - y‖ ^ 2)) - ∫ (x_1 : ℝ) in 0..u * a, rexp (-x_1 ^ 2 * ‖x - y‖ ^ 2)) - ∫ (x_1 : ℝ) in a..b, …) = …
  · simp only [softCoulomb, intervalIntegral.integral_const, smul_eq_mul]; generalize (∫ s in (0:ℝ)..u*a, exp (-s^2*‖x-y‖^2)) = A; generalize (∫ s in (0:ℝ)..u*b, exp (-s^2*‖x-y‖^2)) = B; field_simp; /-> A B : ℝ  ⊢ A - u * m * ga (u ^ 2) c x * ga (u ^ 2) c y + (B - A - u * ga (u ^ 2) c x * ga (u ^ 2) c y * (b - a) * k ^ 3) = B - u * ga (u ^ 2) c x * ga (u ^ 2) c y * (m + (b - a) * k ^ 3) -/ ring
  --> ⊢ IntervalIntegrable (fun x_1 => rexp (-x_1 ^ 2 * ‖x - y‖ ^ 2)) volume 0 (u * b)
  all_goals exact Continuous.intervalIntegrable (by fun_prop) _ _

lemma soft_ker (hu : 0 < u) {μ : ℝ} (h : u*7 ≤ μ) : PosKernel fun x y : Space => softCoulomb μ ‖x-y‖ - 1.02*u * (ga (u^2) c x * ga (u^2) c y) := by
  have k : KK u c 0.75 0 := (posKernel_softCoulomb (μ := u*0.75) (by positivity)).congr (by simp)
  replace k := ((((k.step hu 0.8 0.628).step hu 0.87 0.826).step hu 0.94 0.946).step hu 1.07 0.991).step hu 1.2 0.952
  --> k : KK u c 1.2 (0 + (0.8 - 0.75) * 0.628 ^ 3 + (0.87 - 0.8) * 0.826 ^ 3 + (0.94 - 0.87) * 0.946 ^ 3 + (1.07 - 0.94) * 0.991 ^ 3 + (1.2 - 1.07) * 0.952 ^ 3)
  replace k := ((((k.step hu 1.3 0.912).step hu 1.4 0.871).step hu 1.5 0.831).step hu 1.65 0.774).step hu 1.8 0.722
  --> k : KK u c 1.8 (… + (1.2 - 1.07) * 0.952 ^ 3 + (1.3 - 1.2) * 0.912 ^ 3 + (1.4 - 1.3) * 0.871 ^ 3 + (1.5 - 1.4) * 0.831 ^ 3 + (1.65 - 1.5) * 0.774 ^ 3 + (1.8 - 1.65) * 0.722 ^ 3)
  replace k := ((((((k.step hu 2 0.661).step hu 2.25 0.596).step hu 2.5 0.542).step hu 3 0.458).step hu 3.5 0.395).step hu 4.5 0.31).step hu 7 0.2
  --> k : KK u c 7 (… + (1.8 - 1.65) * 0.722 ^ 3 + (2 - 1.8) * 0.661 ^ 3 + (2.25 - 2) * 0.596 ^ 3 + (2.5 - 2.25) * 0.542 ^ 3 + (3 - 2.5) * 0.458 ^ 3 + (3.5 - 3) * 0.395 ^ 3 + (4.5 - 3.5) * 0.31 ^ 3 + (7 - 4.5) * 0.2 ^ 3)
  have z : ∀ m, KK u c 7 m → 0.905 ≤ m → PosKernel fun x y : Space => softCoulomb μ ‖x-y‖ - 1.02*u * (ga (u^2) c x * ga (u^2) c y) := fun m k hm => by
    --> m : ℝ;  k : KK u c 7 m;  hm : 0.905 ≤ m
    have : √π ≤ 1.773 := sqrt_le_iff.2 ⟨by norm_num, by linarith [pi_lt_d4]⟩
    have : 0 ≤ 2/√π*m-1.02 := by rw [sub_nonneg, div_mul_eq_mul_div, le_div_iff₀ (by positivity)]; /-> ⊢ 1.02 * √π ≤ 2 * m -/ linarith
    exact (((posKernel_softCoulomb_sub h).add k).add ((posKernel_rank_one (ga (u^2) c)).const_mul (mul_nonneg this hu.le))).congr fun x y => by ring
  exact z _ k (by norm_num)

lemma ker_lift {K : Space → Space → ℝ} (h : PosKernel K) : PosKernel fun x y : X => ∑ i, ∑ j, K (x i) (y j) := by
  refine ⟨fun x y => by rw [sum_comm]; congr! 2; exact h.symm _ _, fun n c x => ?_⟩
  --> n : ℕ;  c : Fin n → ℝ;  x : Fin n → X
  --> ⊢ 0 ≤ ∑ i, ∑ j, (c i * ∑ i_1, ∑ j_1, K (x i i_1) (x j j_1)) * c j
  refine (h.sum_nonneg (univ : Finset (Fin n × Fin 4)) (fun a => c a.1) fun a => x a.1 a.2).trans_eq ?_
  --> ⊢ ∑ i, ∑ j, c i.1 * K (x i.1 i.2) (x j.1 j.2) * c j.1 = …
  simp only [Fintype.sum_prod_type, mul_sum, sum_mul]
  --> ⊢ ∑ x_1, ∑ x_2, ∑ x_3, ∑ x_4, c x_1 * K (x x_1 x_2) (x x_3 x_4) * c x_3 = ∑ x_1, ∑ x_2, ∑ x_3, ∑ i, c x_1 * K (x x_1 x_3) (x x_2 i) * c x_2
  exact sum_congr rfl fun _ _ => sum_comm

section
variable {A : Type} [MeasureSpace A] [SigmaFinite (volume : Measure A)]
lemma ipm (f g : A → ℝ) : ∫ z : A × A, f z.1 * g z.2 = (∫ x, f x) * ∫ x, g x := integral_prod_mul f g
lemma ip {f : A × A → ℝ} (h : Integrable f) : ∫ z, f z = ∫ x, ∫ y, f (x,y) := integral_prod f h
lemma ips {f : A × A → ℝ} (h : Integrable f) : ∫ z, f z = ∫ y, ∫ x, f (x,y) := integral_prod_symm f h
end

lemma signal (hu : 0 < u) (c) {s : X → ℝ} (hs : Rapid s) :
    1.02*u*(∫ x, FF (u^2) c x * s x)^2 ≤ ∫ z : Y, W z * (s z.1 * s z.2) := by
  have ss := hs.tensor hs
  --> ss : Rapid fun x => s x.1 * s x.2
  have apart : ∀ᵐ z : Y, ∀ i j, 0 < ‖z.1 i - z.2 j‖ := by
    simp only [eventually_all]; intro i j
    --> i j : Fin 4  ⊢ ∀ᵐ (x : Y), 0 < ‖x.1 i - x.2 j‖
    exact (Measure.ae_prod_iff_ae_ae (measurableSet_lt measurable_const (by fun_prop))).2
      (.of_forall fun x => (ae_particle (volume.ae_ne (x i)) j).mono fun y hy => norm_sub_pos_iff.2 hy.symm)
  have I (μ : ℝ) : Integrable fun z : Y => (∑ i, ∑ j, softCoulomb μ ‖z.1 i - z.2 j‖) * (s z.1 * s z.2) :=
    (ss.slow_mul (.sum _ fun i _ => .sum _ fun j _ => slow_softCoulomb _ (by fun_prop))).integrable
  refine ge_of_tendsto (tendsto_integral_filter_of_dominated_convergence (l := atTop) _ (.of_forall fun μ => (I μ).1) ?_ (W_w.weight.mul_rapid ss.abs).integrable ?_) ?_
  --> ⊢ ∀ᶠ (n : ℝ) in atTop, ∀ᵐ (a : Y), ‖(∑ i, ∑ j, softCoulomb n ‖a.1 i - a.2 j‖) * (s a.1 * s a.2)‖ ≤ W a * |s a.1 * s a.2|
  · filter_upwards [eventually_ge_atTop 0] with μ hμ
    --> μ : ℝ;  hμ : 0 ≤ μ
    --> ⊢ ∀ᵐ (a : Y), ‖(∑ i, ∑ j, softCoulomb μ ‖a.1 i - a.2 j‖) * (s a.1 * s a.2)‖ ≤ W a * |s a.1 * s a.2|
    filter_upwards [apart] with z hz
    --> z : Y;  hz : ∀ (i j : Fin 4), 0 < ‖z.1 i - z.2 j‖
    --> ⊢ ‖(∑ i, ∑ j, softCoulomb μ ‖z.1 i - z.2 j‖) * (s z.1 * s z.2)‖ ≤ W z * |s z.1 * s z.2|
    rw [norm_mul, norm_of_nonneg (sum_nonneg fun _ _ => sum_nonneg fun _ _ => softCoulomb_nonneg hμ _)]
    --> ⊢ (∑ i, ∑ i_1, softCoulomb μ ‖z.1 i - z.2 i_1‖) * ‖s z.1 * s z.2‖ ≤ W z * |s z.1 * s z.2|
    exact mul_le_mul_of_nonneg_right (sum_le_sum fun i _ => sum_le_sum fun j _ => softCoulomb_le _ (hz i j)) (abs_nonneg _)
  --> ⊢ ∀ᵐ (a : Y), Tendsto (fun n => (∑ i, ∑ j, softCoulomb n ‖a.1 i - a.2 j‖) * (s a.1 * s a.2)) atTop (𝓝 (W a * (s a.1 * s a.2)))
  · filter_upwards [apart] with z hz
    --> z : Y;  hz : ∀ (i j : Fin 4), 0 < ‖z.1 i - z.2 j‖
    --> ⊢ Tendsto (fun n => (∑ i, ∑ j, softCoulomb n ‖z.1 i - z.2 j‖) * (s z.1 * s z.2)) atTop (𝓝 (W z * (s z.1 * s z.2)))
    exact (tendsto_finsetSum _ fun i _ => tendsto_finsetSum _ fun j _ => tendsto_softCoulomb (hz i j)).mul_const _
  --> ⊢ ∀ᶠ (c_1 : ℝ) in atTop, … ≤ ∫ (a : Y), (∑ i, ∑ j, softCoulomb c_1 ‖a.1 i - a.2 j‖) * (s a.1 * s a.2)
  filter_upwards [eventually_ge_atTop (u*7)] with μ hμ
  --> μ : ℝ;  hμ : u * 7 ≤ μ  ⊢ … ≤ ∫ (a : Y), (∑ i, ∑ j, softCoulomb μ ‖a.1 i - a.2 j‖) * (s a.1 * s a.2)
  have := (ker_lift (soft_ker (c := c) hu hμ)).integral_nonneg (C := ∑ i : Fin 4, ∑ j : Fin 4, (2*μ/√π + 1.02*u*(1*1))) (Continuous.measurable (by fun_prop)) (fun x y => by
    --> x y : X
    --> ⊢ |∑ i, ∑ j, (softCoulomb μ ‖x i - y j‖ - 1.02 * u * (ga (u ^ 2) c (x i) * ga (u ^ 2) c (y j)))| ≤ ∑ i, ∑ j, (2 * μ / √π + 1.02 * u * (1 * 1))
    refine (abs_sum_le_sum_abs _ _).trans (sum_le_sum fun i _ => (abs_sum_le_sum_abs _ _).trans (sum_le_sum fun j _ => (abs_sub _ _).trans (add_le_add (abs_softCoulomb_le (by linarith) _) ?_)))
    --> i : Fin 4;  x✝¹ : i ∈ univ;  j : Fin 4;  x✝ : j ∈ univ
    --> ⊢ |1.02 * u * (ga (u ^ 2) c (x i) * ga (u ^ 2) c (y j))| ≤ 1.02 * u * (1 * 1)
    have := ga_pos (u^2) c (x i); have := ga_pos (u^2) c (y j)
    --> this✝ : 0 < ga (u ^ 2) c (x i);  this : 0 < ga (u ^ 2) c (y j)
    rw [abs_of_pos (by positivity)]; gcongr <;> exact ga_le (sq_nonneg _) ..) hs.integrable
  --> this : 0 ≤ ∫ (y : X), s y * ∫ (z : X), (∑ i, ∑ j, (softCoulomb μ ‖y i - z j‖ - 1.02 * u * (ga (u ^ 2) c (y i) * ga (u ^ 2) c (z j)))) * s z ∂volume ∂volume
  have fs := hs.slow_mul (FF_slow (sq_nonneg u) c)
  --> fs : Rapid fun x => FF (u ^ 2) c x * s x
  have I2 := (fs.tensor fs).integrable.const_mul (1.02*u)
  --> I2 : Integrable (fun x => 1.02 * u * (FF (u ^ 2) c x.1 * s x.1 * (FF (u ^ 2) c x.2 * s x.2))) volume
  rw [sq (∫ x, _), ← ipm, ← integral_const_mul, ← sub_nonneg, ← integral_sub (I μ) I2, ip (by exact (I μ).sub I2)]
  --> ⊢ 0 ≤ ∫ (x : X) (y : X), (∑ i, ∑ j, softCoulomb μ ‖(x, y).1 i - (x, y).2 j‖) * (s (x, y).1 * s (x, y).2) - 1.02 * u * (FF (u ^ 2) c (x, y).1 * s (x, y).1 * (FF (u ^ 2) c (x, y).2 * s (x, y).2))
  refine this.trans_eq ?_
  --> ⊢ ∫ (y : X), s y * ∫ (z : X), (∑ i, ∑ j, (softCoulomb μ ‖y i - z j‖ - 1.02 * u * (ga (u ^ 2) c (y i) * ga (u ^ 2) c (z j)))) * s z ∂volume ∂volume = …
  simp only [← integral_const_mul]
  --> ⊢ ∫ (y : X), ∫ (a : X), s y * ((∑ i, ∑ j, (softCoulomb μ ‖y i - a j‖ - 1.02 * u * (ga (u ^ 2) c (y i) * ga (u ^ 2) c (a j)))) * s a) ∂volume ∂volume = ∫ (x : X) (y : X), (∑ x_1, ∑ x_2, softCoulomb μ ‖x x_1 - y x_2‖) * (s x * s y) - 1.02 * u * (FF (u ^ 2) c x * s x * (FF (u ^ 2) c y * s y))
  congr! 4
  --> x✝¹ x✝ : X
  --> ⊢ s x✝¹ * ((∑ i, ∑ j, (softCoulomb μ ‖x✝¹ i - x✝ j‖ - 1.02 * u * (ga (u ^ 2) c (x✝¹ i) * ga (u ^ 2) c (x✝ j)))) * s x✝) = (∑ x, ∑ x_1, softCoulomb μ ‖x✝¹ x - x✝ x_1‖) * (s x✝¹ * s x✝) - 1.02 * u * (FF (u ^ 2) c x✝¹ * s x✝¹ * (FF (u ^ 2) c x✝ * s x✝))
  simp only [FF, Fin.sum_univ_four]; ring

end Sol
end
end

-- Module Gf
section
noncomputable section
namespace Sol
open QM Finset Filter Topology Real

variable {t : ℝ} {c : Space}
def G (t : ℝ) (c : Space) (x : X) : ℝ := 1 - ∏ i, (1 - ga t c (x i))
@[fun_prop] lemma G_smooth : ContDiff ℝ (⊤ : ℕ∞) (G t c) := by unfold G; simp only [Fin.prod_univ_four]; /-> ⊢ ContDiff ℝ ↑⊤ fun x => 1 - (1 - ga t c (x 0)) * (1 - ga t c (x 1)) * (1 - ga t c (x 2)) * (1 - ga t c (x 3)) -/ fun_prop
lemma pr_mem (h : 0 ≤ t) (c) (x : X) (s : Finset (Fin 4)) : 0 ≤ ∏ i ∈ s, (1-ga t c (x i)) ∧ ∏ i ∈ s, (1-ga t c (x i)) ≤ 1 :=
  ⟨prod_nonneg fun _ _ => sub_nonneg.2 (ga_le h ..), prod_le_one (fun _ _ => sub_nonneg.2 (ga_le h ..)) fun _ _ => sub_le_self _ (ga_pos ..).le⟩
lemma G_mem (h : 0 ≤ t) (c x) : 0 ≤ G t c x ∧ G t c x ≤ 1 := by
  have := pr_mem h c x univ; unfold G; /-> this : 0 ≤ ∏ i, (1 - ga t c (x i)) ∧ ∏ i, (1 - ga t c (x i)) ≤ 1  ⊢ 0 ≤ 1 - ∏ i, (1 - ga t c (x i)) ∧ 1 - ∏ i, (1 - ga t c (x i)) ≤ 1 -/ constructor <;> linarith
lemma G_sub (h : 0 ≤ t) (c x y) : (G t c x - G t c y)^2 ≤ 1 := by nlinarith [G_mem h c x, G_mem h c y]
lemma G_slow (h : 0 ≤ t) (c) : Slow (G t c) := .of_bounded G_smooth.continuous.measurable 1 fun x => by
  --> ⊢ |G t c x| ≤ 1
  rw [abs_of_nonneg (G_mem h c x).1]; /-> ⊢ G t c x ≤ 1 -/ exact (G_mem h c x).2
lemma G_eq (i : Fin 4) (x) : G t c x = 1 - (1-ga t c (x i)) * ∏ j ∈ univ.erase i, (1-ga t c (x j)) := by
  rw [G, ← mul_prod_erase _ _ (mem_univ i)]
lemma G_le (h : 0 ≤ t) (c x) : G t c x ≤ FF t c x := by
  unfold G FF
  --> ⊢ 1 - ∏ i, (1 - ga t c (x i)) ≤ ∑ i, ga t c (x i)
  induction (univ : Finset (Fin 4)) using Finset.induction with
  --> ⊢ 1 - ∏ i ∈ ∅, (1 - ga t c (x i)) ≤ ∑ i ∈ ∅, ga t c (x i)
  | empty => simp
  --> a : Fin 4;  s : Finset (Fin 4);  ha : a ∉ s
  --> ih : 1 - ∏ i ∈ s, (1 - ga t c (x i)) ≤ ∑ i ∈ s, ga t c (x i)
  --> ⊢ 1 - ∏ i ∈ insert a s, (1 - ga t c (x i)) ≤ ∑ i ∈ insert a s, ga t c (x i)
  | insert a s ha ih => rw [prod_insert ha, sum_insert ha]; /-> ⊢ 1 - (1 - ga t c (x a)) * ∏ x_1 ∈ s, (1 - ga t c (x x_1)) ≤ ga t c (x a) + ∑ x_1 ∈ s, ga t c (x x_1) -/ nlinarith [pr_mem h c x s, ga_pos t c (x a)]
lemma G_ge (h : 0 ≤ t) (c x) : FF (2*t) c x ≤ FF t c x * G t c x := by
  unfold FF; rw [sum_mul]; refine sum_le_sum fun i _ => ?_
  --> i : Fin 4;  x✝ : i ∈ univ  ⊢ ga (2 * t) c (x i) ≤ ga t c (x i) * G t c x
  rw [show ga (2*t) c (x i) = ga t c (x i) * ga t c (x i) by simp only [ga, ← exp_add]; ring_nf, G_eq i]
  --> ⊢ ga t c (x i) * ga t c (x i) ≤ ga t c (x i) * (1 - (1 - ga t c (x i)) * ∏ j ∈ univ.erase i, (1 - ga t c (x j)))
  exact mul_le_mul_of_nonneg_left (by nlinarith [pr_mem h c x (univ.erase i), ga_le h c (x i)]) (ga_pos ..).le
lemma G_perm (σ : Equiv.Perm (Fin 4)) (x : X) : G t c (x ∘ σ) = G t c x := congrArg (1 - ·) (Equiv.prod_comp σ fun i => 1-ga t c (x i))

section
variable {E : Type} [NormedAddCommGroup E] [NormedSpace ℝ E] {f : E → ℝ}
lemma pd_smooth (h : ContDiff ℝ (⊤ : ℕ∞) f) (v) : ContDiff ℝ (⊤ : ℕ∞) (pd v f) :=
  (h.fderiv_right (by simp)).clm_apply contDiff_const
lemma line (h : ContDiff ℝ (⊤ : ℕ∞) f) (x v : E) (s : ℝ) : pd v f (x+s•v) = deriv (fun s : ℝ => f (x+s•v)) s := by
  have := (h.differentiable (by simp) _).hasFDerivAt.comp_hasDerivAt s (((hasDerivAt_id s).smul_const v).const_add x)
  --> this : HasDerivAt (f ∘ fun x_1 => x + id x_1 • v) ((fderiv ℝ f (x + id s • v)) (1 • v)) s
  simpa [pd, Function.comp_def] using this.deriv.symm
lemma line0 (h : ContDiff ℝ (⊤ : ℕ∞) f) (x v : E) : pd v f x = deriv (fun s : ℝ => f (x+s•v)) 0 := by
  simpa using line h x v 0
lemma ga_d (ht : 0 ≤ t) (h : ContDiff ℝ (⊤ : ℕ∞) f) (x v : E) (y : Space) (k) (a b : ℝ) (hb : b^2 ≤ 1)
    (e : ∀ s : ℝ, f (x+s•v) = a + b * ga t c (y+s•unit k)) :
    pd v f x^2 ≤ t ∧ (y ≠ c → pd v (pd v f) x^2 ≤ 2*t*(1/‖y-c‖^2)) := by
  have d1 : pd (unit k) (ga t c) = fun y => ga t c y * (-t*(2*(y k-c k))) := by
    ext y; unfold ga
    --> e : ∀ (s : ℝ), f (x + s • v) = a + b * ga t c (y✝ + s • unit k)
    --> ⊢ pd (unit k) (fun x => rexp (-t * ‖x - c‖ ^ 2)) y = rexp (-t * ‖y - c‖ ^ 2) * (-t * (2 * (y.ofLp k - c.ofLp k)))
    rw [pd_exp (((differentiableAt_fun_id.sub_const c).norm_sq ℝ).const_mul _), pd_const_mul, pd_norm_sq]
  have d2 : pd (unit k) (pd (unit k) (ga t c)) y = ga t c y * t * (4*(t*(y k-c k)^2)-2) := by
    rw [d1]; simp (disch := fun_prop) only [pd_mul, pd_const, pd_sub, pd_coord, d1, if_true]; /-> ⊢ ga t c y * (-t * (2 * (y.ofLp k - c.ofLp k))) * (-t * (2 * (y.ofLp k - c.ofLp k))) + ga t c y * (0 * (2 * (y.ofLp k - c.ofLp k)) + -t * (0 * (y.ofLp k - c.ofLp k) + 2 * (1 - 0))) = … -/ ring
  have e1 (s : ℝ) : pd v f (x+s•v) = b * pd (unit k) (ga t c) (y+s•unit k) := by
    rw [line h, line ga_smooth]; /-> ⊢ deriv (fun s => f (x + s • v)) s = b * deriv (fun s => ga t c (y + s • unit k)) s -/ simp [e]
  have e2 : pd v (pd v f) x = b * pd (unit k) (pd (unit k) (ga t c)) y := by
    rw [line0 (pd_smooth h v), line0 (pd_smooth ga_smooth _)]; /-> ⊢ deriv (fun s => pd v f (x + s • v)) 0 = b * deriv (fun s => pd (unit k) (ga t c) (y + s • unit k)) 0 -/ simp [e1]
  have e0 := e1 0; simp only [zero_smul, add_zero, d1] at e0
  --> e0 : pd v f x = b * (ga t c y * (-t * (2 * (y.ofLp k - c.ofLp k))))
  have q : t*(y k-c k)^2 ≤ t*‖y-c‖^2 := by
    refine mul_le_mul_of_nonneg_left ?_ ht
    --> ⊢ (y.ofLp k - c.ofLp k) ^ 2 ≤ ‖y - c‖ ^ 2
    rw [EuclideanSpace.real_norm_sq_eq]; /-> ⊢ (y.ofLp k - c.ofLp k) ^ 2 ≤ ∑ i, (y - c).ofLp i ^ 2 -/ exact single_le_sum (f := fun k => (y-c) k^2) (fun _ _ => sq_nonneg _) (mem_univ k)
  have key (p r : ℝ) (hp : 0 ≤ p) (hr : p ≤ r) : 4*p ≤ exp (2*r) ∧ (4*p-2)^2*r ≤ 2*exp (2*r) := by
    have r0 := hp.trans hr
    --> r0 : 0 ≤ r
    have := sum_le_exp_of_nonneg (x := 2*r) (by linarith) 5
    --> this : ∑ i ∈ range 5, (2 * r) ^ i / ↑i.factorial ≤ rexp (2 * r)
    norm_num [sum_range_succ, Nat.factorial] at this
    --> this : 1 + 2 * r + (2 * r) ^ 2 / 2 + (2 * r) ^ 3 / 6 + (2 * r) ^ 4 / 24 ≤ rexp (2 * r)
    have h4 : 4*r ≤ exp (2*r) := by nlinarith [sq_nonneg (r-1/2), pow_nonneg r0 3, pow_nonneg r0 4]
    refine ⟨by linarith, ?_⟩
    --> ⊢ (4 * p - 2) ^ 2 * r ≤ 2 * rexp (2 * r)
    rcases le_total p 1 with h | h
    --> h : p ≤ 1
    · have : (4*p-2)^2 ≤ 4 := by nlinarith
      nlinarith
    --> h : 1 ≤ p
    · have : (4*p-2)^2*r ≤ (4*r-2)^2*r := by gcongr; /-> ⊢ 0 ≤ 4 * p - 2 -/ linarith
      have := sum_le_exp_of_nonneg (x := 2*r) (by linarith) 7
      --> this : ∑ i ∈ range 7, (2 * r) ^ i / ↑i.factorial ≤ rexp (2 * r)
      norm_num [sum_range_succ, Nat.factorial] at this
      --> this : 1 + 2 * r + (2 * r) ^ 2 / 2 + (2 * r) ^ 3 / 6 + (2 * r) ^ 4 / 24 + (2 * r) ^ 5 / 120 + (2 * r) ^ 6 / 720 ≤ rexp (2 * r)
      nlinarith [mul_nonneg (pow_nonneg r0 2) (sq_nonneg (r-2.2)), mul_nonneg (pow_nonneg r0 3) (sq_nonneg (r-2.2)), mul_nonneg (pow_nonneg r0 4) (sq_nonneg (r-2)), pow_nonneg r0 3, pow_nonneg r0 2, pow_nonneg r0 4]
  obtain ⟨k1, k2⟩ := key _ _ (by positivity) q
  --> k1 : 4 * (t * (y.ofLp k - c.ofLp k) ^ 2) ≤ rexp (2 * (t * ‖y - c‖ ^ 2))
  --> k2 : (4 * (t * (y.ofLp k - c.ofLp k) ^ 2) - 2) ^ 2 * (t * ‖y - c‖ ^ 2) ≤ 2 * rexp (2 * (t * ‖y - c‖ ^ 2))
  have g : ga t c y^2 * exp (2*(t*‖y-c‖^2)) = 1 := by rw [ga, sq, ← exp_add, ← exp_add, exp_eq_one_iff]; /-> ⊢ -t * ‖y - c‖ ^ 2 + -t * ‖y - c‖ ^ 2 + 2 * (t * ‖y - c‖ ^ 2) = 0 -/ ring
  have p : 0 ≤ t * ga t c y^2 := by positivity
  refine ⟨?_, fun hy => ?_⟩
  --> ⊢ pd v f x ^ 2 ≤ t
  · rw [e0, mul_pow]; refine (mul_le_of_le_one_left (sq_nonneg _) hb).trans ?_
    --> ⊢ (ga t c y * (-t * (2 * (y.ofLp k - c.ofLp k)))) ^ 2 ≤ t
    linear_combination mul_le_mul_of_nonneg_left k1 p + t*g
  --> hy : y ≠ c  ⊢ pd v (pd v f) x ^ 2 ≤ 2 * t * (1 / ‖y - c‖ ^ 2)
  · rw [e2, d2, mul_pow]; refine (mul_le_of_le_one_left (sq_nonneg _) hb).trans ?_
    --> ⊢ (ga t c y * t * (4 * (t * (y.ofLp k - c.ofLp k) ^ 2) - 2)) ^ 2 ≤ 2 * t * (1 / ‖y - c‖ ^ 2)
    rw [mul_one_div, le_div_iff₀ (pow_pos (norm_sub_pos_iff.2 hy) 2)]
    --> ⊢ (ga t c y * t * (4 * (t * (y.ofLp k - c.ofLp k) ^ 2) - 2)) ^ 2 * ‖y - c‖ ^ 2 ≤ 2 * t
    linear_combination mul_le_mul_of_nonneg_left k2 p + 2*t*g
lemma G_d (ht : 0 ≤ t) (h : ContDiff ℝ (⊤ : ℕ∞) f) (x v : E) (y : X) (i k) (a b : ℝ) (hb : b^2 ≤ 1)
    (e : ∀ s : ℝ, f (x+s•v) = (G t c (y+s•unitOf i k) - a)*b) :
    pd v f x^2 ≤ t ∧ (y i ≠ c → pd v (pd v f) x^2 ≤ 2*t*(1/‖y i-c‖^2)) := by
  have m := pr_mem ht c y (univ.erase i)
  --> m : 0 ≤ ∏ i ∈ univ.erase i, (1 - ga t c (y i)) ∧ ∏ i ∈ univ.erase i, (1 - ga t c (y i)) ≤ 1
  set P := ∏ j ∈ univ.erase i, (1-ga t c (y j))
  refine ga_d ht h x v (y i) k ((1-P-a)*b) (b*P) (by rw [mul_pow]; exact mul_le_one₀ hb (sq_nonneg _) (by nlinarith)) fun s => ?_
  --> s : ℝ  ⊢ f (x + s • v) = (1 - P - a) * b + b * P * ga t c (y i + s • unit k)
  rw [e, G_eq i, show ∏ j ∈ univ.erase i, (1-ga t c ((y+s•unitOf i k) j)) = P from prod_congr rfl fun j hj => by simp [unitOf, ne_of_mem_erase hj]]
  --> ⊢ (1 - (1 - ga t c ((y + s • unitOf i k) i)) * P - a) * b = (1 - P - a) * b + b * P * ga t c (y i + s • unit k)
  simp [unitOf]; /-> ⊢ (1 - (1 - ga t c (y i + s • unit k)) * P - a) * b = (1 - P - a) * b + b * P * ga t c (y i + s • unit k) -/ ring
end

section
variable {A : Type} [MeasureSpace A] {f g : A → ℝ} {a b : ℝ}
/-- The L² norm is at most `a`. -/
structure B (f : A → ℝ) (a : ℝ) : Prop where
  mem : MemLp f 2
  pos : 0 ≤ a
  le : ∫ x, f x^2 ≤ a^2
lemma B.int (h : B f a) (k : B g b) : Integrable fun x => f x * g x := h.mem.integrable_mul k.mem
lemma B.cs (h : B f a) (k : B g b) : |∫ x, f x * g x| ≤ a*b := by
  refine abs_le_of_sq_le_sq ((cauchy_schwarz h.mem k.mem).trans ?_) (mul_nonneg h.pos k.pos)
  --> ⊢ (∫ (x : A), f x ^ 2) * ∫ (x : A), g x ^ 2 ≤ (a * b) ^ 2
  rw [mul_pow]; /-> ⊢ (∫ (x : A), f x ^ 2) * ∫ (x : A), g x ^ 2 ≤ a ^ 2 * b ^ 2 -/ exact mul_le_mul h.le k.le (by positivity) (by positivity)
lemma B.add_sq (h : B f a) (k : B g b) : ∫ x, (f x+g x)^2 = (∫ x, f x^2) + 2*(∫ x, f x*g x) + ∫ x, g x^2 := by
  have := h.int k; have := h.mem.integrable_sq; have := k.mem.integrable_sq
  --> this✝¹ : Integrable (fun x => f x * g x) volume;  this✝ : Integrable (fun x => f x ^ 2) volume
  --> this : Integrable (fun x => g x ^ 2) volume
  simp (disch := fun_prop) only [_root_.add_sq, mul_assoc, integral_add, integral_const_mul]
lemma B.add (h : B f a) (k : B g b) : B (fun x => f x+g x) (a+b) :=
  ⟨h.mem.add k.mem, add_nonneg h.pos k.pos, by linarith [h.add_sq k, h.le, k.le, le_of_abs_le (h.cs k)]⟩
lemma B.mono (h : B f a) (m : AEStronglyMeasurable g) (e : ∀ᵐ x, g x^2 ≤ f x^2) : B g a :=
  ⟨h.mem.of_le m (e.mono fun _ => sq_le_sq.1), h.pos, (integral_mono_of_nonneg (.of_forall fun _ => sq_nonneg _) h.mem.integrable_sq e).trans h.le⟩
lemma B.smul (h : B f a) (c : ℝ) : B (fun x => c*f x) (|c| * a) :=
  ⟨h.mem.const_mul c, mul_nonneg (abs_nonneg _) h.pos, by simp only [mul_pow, integral_const_mul, sq_abs]; gcongr; /-> ⊢ ∫ (a : A), f a ^ 2 ≤ a ^ 2 -/ exact h.le⟩
lemma B.up (h : B f a) (e : a ≤ b) : B f b := ⟨h.mem, h.pos.trans e, h.le.trans (pow_le_pow_left₀ h.pos e 2)⟩
lemma B.abs (h : B f a) : B (fun x => |f x|) a := ⟨h.mem.abs, h.pos, by simpa using h.le⟩
lemma B.near (h : B f 1) (k : B g 1) (ha : 0 ≤ a) (e : 2-a^2 ≤ 2*∫ x, f x*g x) : B (fun x => f x-g x) a := by
  refine ⟨h.mem.sub k.mem, ha, ?_⟩
  --> ⊢ ∫ (x : A), (f x - g x) ^ 2 ≤ a ^ 2
  have := h.add_sq (k.smul (-1))
  --> this : ∫ (x : A), (f x + -1 * g x) ^ 2 = ((∫ (x : A), f x ^ 2) + 2 * ∫ (x : A), f x * (-1 * g x)) + ∫ (x : A), (-1 * g x) ^ 2
  simp [integral_neg, ← sub_eq_add_neg] at this
  --> this : ∫ (x : A), (f x - g x) ^ 2 = ((∫ (x : A), f x ^ 2) - 2 * ∫ (a : A), f a * g a) + ∫ (x : A), g x ^ 2
  linarith [h.le, k.le]
lemma B.sum {f : Fin 4 → A → ℝ} (h : ∀ i, B (f i) a) : B (fun x => ∑ i, f i x) (4*a) := by
  simp only [Fin.sum_univ_four]; /-> ⊢ B (fun x => f 0 x + f 1 x + f 2 x + f 3 x) (4 * a) -/ exact ((((h 0).add (h 1)).add (h 2)).add (h 3)).up (by linarith)
lemma B.tensor [SigmaFinite (volume : Measure A)] (h : B f a) (k : B g b) : B (fun z : A × A => f z.1*g z.2) (a*b) := by
  refine ⟨(memLp_two_iff_integrable_sq (h.mem.1.comp_fst.mul k.mem.1.comp_snd)).2 ?_, mul_nonneg h.pos k.pos, ?_⟩
  --> ⊢ Integrable (fun x => ((fun z => f z.1) * fun z => g z.2) x ^ 2) (volume.prod volume)
  · simp only [Pi.mul_apply, mul_pow]; /-> ⊢ Integrable (fun x => f x.1 ^ 2 * g x.2 ^ 2) (volume.prod volume) -/ exact h.mem.integrable_sq.mul_prod k.mem.integrable_sq
  --> ⊢ ∫ (x : A × A), (f x.1 * g x.2) ^ 2 ≤ (a * b) ^ 2
  · simp only [mul_pow]; rw [ipm (f ·^2) (g ·^2)]; exact mul_le_mul h.le k.le (by positivity) (by positivity)
lemma B.tensor1 [SigmaFinite (volume : Measure A)] (h : B f a) (k : B g 1) : B (fun z : A × A => f z.1*g z.2) a := by simpa using h.tensor k
lemma B.comp {C : Type} [MeasureSpace C] {L : C → A} (h : B f a) (m : MeasurePreserving L) : B (fun x => f (L x)) a :=
  ⟨h.mem.comp_measurePreserving m, h.pos, by
    --> ⊢ ∫ (x : C), f (L x) ^ 2 ≤ a ^ 2
    have := h.le
    --> this : ∫ (x : A), f x ^ 2 ≤ a ^ 2
    rwa [← m.map_eq, integral_map m.aemeasurable (by rw [m.map_eq]; exact h.mem.integrable_sq.1)] at this⟩
end

end Sol
end
end

-- Module Two
section
noncomputable section
namespace Sol
open QM Finset Filter Topology Real

section
variable {E : Type} [NormedAddCommGroup E] [NormedSpace ℝ E] [MeasureSpace E] [BorelSpace E] [FiniteDimensional ℝ E] [(volume : Measure E).IsAddHaarMeasure]
lemma pd_L {E F : Type} [NormedAddCommGroup E] [NormedSpace ℝ E] [NormedAddCommGroup F] [NormedSpace ℝ F] (L : E ≃L[ℝ] F) (f : F → ℝ) (v x) : pd v (fun x => f (L x)) x = pd (L v) f (L x) := by
  simpa using pd_affine L 0 f v x
lemma invol (L : E ≃L[ℝ] E) (h : ∀ x, L (L x) = x) : MeasurePreserving L := by
  have d : LinearMap.det (L.toLinearEquiv : E →ₗ[ℝ] E) * LinearMap.det (L.toLinearEquiv : E →ₗ[ℝ] E) = 1 := by
    rw [← LinearMap.det_comp, show (L.toLinearEquiv : E →ₗ[ℝ] E) ∘ₗ (L.toLinearEquiv : E →ₗ[ℝ] E) = .id from LinearMap.ext h, LinearMap.det_id]
  refine ⟨L.continuous.measurable, (Measure.map_linearMap_addHaar_eq_smul_addHaar volume (left_ne_zero_of_mul_eq_one d)).trans ?_⟩
  --> ⊢ ENNReal.ofReal |(LinearMap.det ↑↑L)⁻¹| • volume = volume
  rcases mul_self_eq_one_iff.1 d with e | e <;> rw [e] <;> simp
lemma odd0 (L : E ≃L[ℝ] E) (h : ∀ x, L (L x) = x) (f : E → ℝ) (e : ∀ x, f (L x) = -f x) : ∫ x, f x = 0 := by
  have := (invol L h).integral_comp L.toHomeomorph.measurableEmbedding f
  --> this : ∫ (x : E), f (L x) = ∫ (y : E), f y
  simp only [e, integral_neg] at this; /-> this : -∫ (a : E), f a = ∫ (a : E), f a -/ linarith

lemma dir (L : E ≃L[ℝ] E) (h : ∀ x, L (L x) = x) (v) (hv : L v = v) {P Q J w : E → ℝ} (hP : Test P) (hQ : Test Q)
    (hJ : ContDiff ℝ (⊤ : ℕ∞) J) (eQ : ∀ x, P (L x) = Q x) (eJ : ∀ x, J (L x) = -J x) {u p η : ℝ} (hu : 0 < u)
    (bQ : B Q 1) (bη : B (fun x => Q x - P x) η) (bp : B (pd v P) p) (bw : B (fun x => w x * P x) (2*p))
    (j0 : ∀ x, J x^2 ≤ 1) (j1 : ∀ x, pd v J x^2 ≤ u^2) (j2 : ∀ᵐ x, pd v (pd v J) x^2 ≤ 2*u^2*w x^2) :
    -(η*(2.42*u*p)) ≤ ∫ x, pd v P x * pd v (fun x => J x*Q x) x ∧ ∫ x, pd v (fun x => J x*Q x) x^2 ≤ (u+p)^2 := by
  have s1 := pd_smooth hJ v; have s2 := pd_smooth s1 v
  --> s1 : ContDiff ℝ (↑⊤) (pd v J);  s2 : ContDiff ℝ (↑⊤) (pd v (pd v J))
  have dd (f : E → ℝ) (x) : pd v f (L x) = pd v (fun x => f (L x)) x := by rw [pd_L, hv]
  have eP (x) : Q (L x) = P x := by rw [← eQ, h]
  have dP (x) : pd v P (L x) = pd v Q x := by simp only [dd, eQ]
  have dm (x) := pd_mul (v := v) (hJ.differentiable (by simp) x) (hQ.differentiable x)
  --> dm : ∀ (x : E), pd v (fun y => J y * Q y) x = pd v J x * Q x + J x * pd v Q x
  have t1 := (hP.pd v).smooth_mul s1
  --> t1 : Test fun x => pd v J x * pd v P x
  have t2 := (hP.smooth_mul s2).div_const 2
  --> t2 : Test fun x => pd v (pd v J) x * P x / 2
  have t3 := (hQ.pd v).smooth_mul hJ
  --> t3 : Test fun x => J x * pd v Q x
  have t4 := hQ.smooth_mul s1
  --> t4 : Test fun x => pd v J x * Q x
  simp only [dm]
  --> ⊢ -(η * (2.42 * u * p)) ≤ ∫ (x : E), pd v P x * (pd v J x * Q x + J x * pd v Q x) ∧ ∫ (x : E), (pd v J x * Q x + J x * pd v Q x) ^ 2 ≤ (u + p) ^ 2
  constructor
  --> ⊢ -(η * (2.42 * u * p)) ≤ ∫ (x : E), pd v P x * (pd v J x * Q x + J x * pd v Q x)
  · have b1 := (bp.smul u).mono t1.aestronglyMeasurable (.of_forall fun x => by nlinarith [j1 x, sq_nonneg (pd v P x)])
    --> b1 : B (fun x => pd v J x * pd v P x) (|u| * p)
    have b2 := (bw.smul (0.71*u)).mono t2.aestronglyMeasurable (j2.mono fun x hx => by nlinarith [sq_nonneg (P x), sq_nonneg (u*w x*P x)])
    --> b2 : B (fun x => pd v (pd v J) x * P x / 2) (|0.71 * u| * (2 * p))
    have b := (b1.add b2).up (b := 2.42*u*p) (by rw [abs_of_pos hu, abs_of_pos (by positivity)]; /-> ⊢ u * p + 0.71 * u * (2 * p) ≤ 2.42 * u * p -/ linarith)
    --> b : B (fun x => pd v J x * pd v P x + pd v (pd v J) x * P x / 2) (2.42 * u * p)
    refine (abs_le.1 (bη.cs b)).1.trans_eq ?_
    --> ⊢ ∫ (x : E), (Q x - P x) * (pd v J x * pd v P x + pd v (pd v J) x * P x / 2) = …
    have z1 := odd0 L h (fun x => J x*pd v Q x*pd v P x - pd v (pd v J) x*P x/2*Q x) fun x => by
      --> x : E
      --> ⊢ J (L x) * pd v Q (L x) * pd v P (L x) - pd v (pd v J) (L x) * P (L x) / 2 * Q (L x) = -(J x * pd v Q x * pd v P x - pd v (pd v J) x * P x / 2 * Q x)
      simp only [dd, eQ, eP, eJ, pd_neg]; /-> ⊢ -J x * pd v (fun x => P x) x * pd v (fun x => Q x) x - -pd v (pd v J) x * Q x / 2 * P x = … -/ ring
    --> z1 : ∫ (x : E), J x * pd v Q x * pd v P x - pd v (pd v J) x * P x / 2 * Q x = 0
    have t5 := (hP.mul_smooth hP.smooth).smooth_mul s1
    --> t5 : Test fun x => pd v J x * (P x * P x)
    have z2 := integral_pd t5.trial v
    --> z2 : ∫ (x : E), pd v (fun x => pd v J x * (P x * P x)) x = 0
    have t6 := (t3.mul_smooth (hP.pd v).smooth).sub (t2.mul_smooth hQ.smooth)
    --> t6 : Test fun x => J x * pd v Q x * pd v P x - pd v (pd v J) x * P x / 2 * Q x
    have k := integral_add ((bη.int b).fun_add t6.integrable) ((t5.pd v).integrable.div_const 2)
    --> k : ∫ (a : E), (Q a - P a) * (pd v J a * pd v P a + pd v (pd v J) a * P a / 2) + (J a * pd v Q a * pd v P a - pd v (pd v J) a * P a / 2 * Q a) + pd v (fun x => pd v J x * (P x * P x)) a / 2 = (∫ (a : E), (Q a - P a) * (pd v J a * pd v P a + pd v (pd v J) a * P a / 2) + (J a * pd v Q a * pd v P a - pd v (pd v J) a * P a / 2 * Q a)) + ∫ (a : E), pd v (fun x => pd v J x * (P x * P x)) a / 2
    rw [integral_add (bη.int b) t6.integrable, integral_div, z1, z2, zero_div, add_zero, add_zero] at k
    --> k : … = ∫ (a : E), …
    rw [← k]; congr 1; ext x
    --> x : E
    --> ⊢ … + (J x * pd v Q x * pd v P x - pd v (pd v J) x * P x / 2 * Q x) + pd v (fun x => pd v J x * (P x * P x)) x / 2 = …
    rw [pd_mul (s1.differentiable (by simp) x) (by fun_prop), pd_mul hP.differentiableAt hP.differentiableAt]; /-> ⊢ … + (pd v (pd v J) x * (P x * P x) + pd v J x * (pd v P x * P x + P x * pd v P x)) / 2 = … -/ ring
  --> ⊢ ∫ (x : E), (pd v J x * Q x + J x * pd v Q x) ^ 2 ≤ (u + p) ^ 2
  · have b1 := (bQ.smul u).mono t4.aestronglyMeasurable (.of_forall fun x => by nlinarith [j1 x, sq_nonneg (Q x)])
    --> b1 : B (fun x => pd v J x * Q x) (|u| * 1)
    have b2 := (bp.comp (invol L h)).mono t3.aestronglyMeasurable (.of_forall fun x => by rw [dP]; /-> x : E  ⊢ (J x * pd v Q x) ^ 2 ≤ pd v Q x ^ 2 -/ nlinarith [j0 x, sq_nonneg (pd v Q x)])
    --> b2 : B (fun x => J x * pd v Q x) p
    simpa [abs_of_pos hu] using (b1.add b2).le
end

def Sy : Z ≃L[ℝ] Z := LinearEquiv.toContinuousLinearEquiv
  { toFun z := ((z.1.1,z.2.2),(z.2.1,z.1.2)), invFun z := ((z.1.1,z.2.2),(z.2.1,z.1.2)), map_add' _ _ := rfl, map_smul' _ _ := rfl, left_inv _ := rfl, right_inv _ := rfl }
def Sx : Z ≃L[ℝ] Z := Sy.trans (.prodComm ℝ Y Y)
lemma Sy_ap (z) : Sy z = ((z.1.1,z.2.2),(z.2.1,z.1.2)) := rfl
lemma Sx_ap (z) : Sx z = ((z.2.1,z.1.2),(z.1.1,z.2.2)) := rfl
def P2 (φ : Y → ℝ) (z : Z) := φ z.1 * φ z.2
def Q2 (φ : Y → ℝ) (z : Z) := φ (z.1.1,z.2.2) * φ (z.2.1,z.1.2)
def JJ (t c) (z : Z) := (G t c z.1.1 - G t c z.2.1) * (G t c z.1.2 - G t c z.2.2)
abbrev Ix := (Fin 4 ⊕ Fin 4) × Fin 3
def ev (a : Ix) : Y := a.1.elim (fun i => (unitOf i a.2, 0)) fun i => (0, unitOf i a.2)
def Anti (f : Y → ℝ) := ∀ i j : Fin 4, i ≠ j → ∀ x y : X, f (x ∘ Equiv.swap i j, y) = -f (x,y) ∧ f (x, y ∘ Equiv.swap i j) = -f (x,y)
structure Good (φ : Y → ℝ) (p : ℝ) : Prop where
  test : Test φ
  anti : Anti φ
  one : ∫ z, φ z^2 = 1
  flip : ∀ x y, φ (y,x)^2 = φ (x,y)^2
  kin : ∀ a, B (pd (ev a) φ) p
  h1 : ∀ i c, B (fun z : Y => 1/‖z.1 i-c‖*φ z) (2*p)
  h2 : ∀ i c, B (fun z : Y => 1/‖z.2 i-c‖*φ z) (2*p)
  h12 : ∀ i j, B (fun z : Y => 1/‖z.1 i-z.2 j‖*φ z) (2*p)
variable {φ : Y → ℝ} {p u t η τ : ℝ}
lemma Good.b (h : Good φ p) : B φ 1 := ⟨h.test.memLp, zero_le_one, by simp [h.one]⟩
lemma Good.bP (h : Good φ p) : B (P2 φ) 1 := h.b.tensor1 h.b
lemma Good.bQ (h : Good φ p) : B (Q2 φ) 1 := h.bP.comp (invol Sy fun _ => rfl)
lemma Good.tP (h : Good φ p) : Test (P2 φ) :=
  ⟨(h.test.smooth.comp contDiff_fst).mul (h.test.smooth.comp contDiff_snd), .intro (IsCompact.prod h.test.compact h.test.compact) fun z hz => by
    --> ⊢ P2 φ z = 0
    by_contra e
    --> e : ¬P2 φ z = 0  ⊢ False
    exact hz ⟨subset_tsupport _ (left_ne_zero_of_mul e), subset_tsupport _ (right_ne_zero_of_mul e)⟩⟩
lemma Good.tQ (h : Good φ p) : Test (Q2 φ) := h.tP.comp (.equiv Sy) Sy.contDiff
lemma JJ_smooth (t c) : ContDiff ℝ (⊤ : ℕ∞) (JJ t c) := by unfold JJ; /-> ⊢ ContDiff ℝ ↑⊤ fun z => (G t c z.1.1 - G t c z.2.1) * (G t c z.1.2 - G t c z.2.2) -/ fun_prop
lemma JJ_le (h : 0 ≤ t) (c z) : JJ t c z^2 ≤ 1 := by
  rw [JJ, mul_pow]; /-> ⊢ (G t c z.1.1 - G t c z.2.1) ^ 2 * (G t c z.1.2 - G t c z.2.2) ^ 2 ≤ 1 -/ exact mul_le_one₀ (G_sub h ..) (sq_nonneg _) (G_sub h ..)
lemma slice {E : Type} [NormedAddCommGroup E] [NormedSpace ℝ E] {f : E × E → ℝ} (h : Test f) (y : E) : Test fun x => f (x,y) :=
  ⟨h.smooth.comp (by fun_prop), .intro (IsCompact.image h.compact continuous_fst) fun x hx => by
    --> ⊢ f (x, y) = 0
    by_contra e; /-> e : ¬f (x, y) = 0  ⊢ False -/ exact hx ⟨(x,y), subset_tsupport _ e, rfl⟩⟩
lemma pd_slice {f : Z → ℝ} (h : Test f) (v x y : Y) : pd (v,0) f (x,y) = pd v (fun x => f (x,y)) x := by
  rw [line0 h.smooth, line0 (slice h y).smooth]; /-> ⊢ deriv (fun s => f ((x, y) + s • (v, 0))) 0 = deriv (fun s => f (x + s • v, y)) 0 -/ simp
def Stat (V : X → ℝ) (φ : Y → ℝ) (τ : ℝ) := ∀ χ, Test χ → Anti χ → ∀ c : ℝ,
  c * ∫ z, (∑ a, pd (ev a) φ z * pd (ev a) χ z / 2 + (V z.1 + V z.2 + W z) * (φ z * χ z)) ≤ τ * (c^2 + ∫ z, (∑ a, pd (ev a) χ z^2 + χ z^2))

lemma noise (h : Good φ p) {V} (hV : Weight V) (st : Stat V φ τ) (hτ : 0 ≤ τ) (hu : 0 < u) (c)
    (bη : B (fun z => Q2 φ z - P2 φ z) η) :
    ∫ z : Z, W z.1 * (P2 φ z * (JJ (u^2) c z * Q2 φ z)) ≤ 12*(η*(2.42*u*p)) + τ*(2+24*(u+p)^2) := by
  have dP (v : Y) : pd (v,0) (P2 φ) = fun z => pd v φ z.1 * φ z.2 := by
    ext ⟨x,y⟩; rw [pd_slice h.tP]; /-> x y : Y  ⊢ pd v (fun x => P2 φ (x, y)) x = pd v φ (x, y).1 * φ (x, y).2 -/ simp only [P2, mul_comm _ (φ y), pd_const_mul]
  have u2 := sq_nonneg u
  --> u2 : 0 ≤ u ^ 2
  have sJ := JJ_smooth (u^2) c
  --> sJ : ContDiff ℝ (↑⊤) (JJ (u ^ 2) c)
  have tP := h.tP
  --> tP : Test (P2 φ)
  have tK := h.tQ.smooth_mul sJ
  --> tK : Test fun x => JJ (u ^ 2) c x * Q2 φ x
  have bK := (h.bQ.mono tK.aestronglyMeasurable (.of_forall fun z => by nlinarith [JJ_le u2 c z, sq_nonneg (Q2 φ z)])).le
  --> bK : ∫ (x : Z), (JJ (u ^ 2) c x * Q2 φ x) ^ 2 ≤ 1 ^ 2
  set K := fun z => JJ (u^2) c z * Q2 φ z with hK
  have D (a : Ix) : -(η*(2.42*u*p)) ≤ ∫ z, pd (ev a,0) (P2 φ) z * pd (ev a,0) K z ∧ ∫ z, pd (ev a,0) K z^2 ≤ (u+p)^2 := by
    have bp : B (pd (ev a,0) (P2 φ)) p := by rw [dP]; /-> ⊢ B (fun z => pd (ev a) φ z.1 * φ z.2) p -/ exact (h.kin a).tensor1 h.b
    rcases a with ⟨i | i, k⟩
    --> k : Fin 3;  i : Fin 4;  bp : B (pd (ev (Sum.inl i, k), 0) (P2 φ)) p
    --> ⊢ -(η * (2.42 * u * p)) ≤ ∫ (z : Y × Y), pd (ev (Sum.inl i, k), 0) (P2 φ) z * pd (ev (Sum.inl i, k), 0) K z ∧ ∫ (z : Y × Y), pd (ev (Sum.inl i, k), 0) K z ^ 2 ≤ (u + p) ^ 2
    · have g (z : Z) := G_d (c := c) u2 sJ z (ev (.inl i,k),0) z.1.1 i k (G (u^2) c z.2.1) _ (G_sub u2 c z.1.2 z.2.2) (fun s => by simp [JJ, ev])
      --> g : ∀ (z : Z), pd (ev (Sum.inl i, k), 0) (JJ (u ^ 2) c) z ^ 2 ≤ u ^ 2 ∧ (z.1.1 i ≠ c → pd (ev (Sum.inl i, k), 0) (pd (ev (Sum.inl i, k), 0) (JJ (u ^ 2) c)) z ^ 2 ≤ 2 * u ^ 2 * (1 / ‖z.1.1 i - c‖ ^ 2))
      refine dir Sy (fun _ => rfl) _ rfl (w := fun z => 1/‖z.1.1 i-c‖) tP h.tQ sJ (fun _ => rfl) (fun z => by simp only [JJ, Sy_ap]; ring) hu h.bQ bη bp (by simpa only [P2, mul_assoc] using (h.h1 i c).tensor1 h.b) (JJ_le u2 c) (fun z => (g z).1) ?_
      --> ⊢ ∀ᵐ (x : Z), pd (ev (Sum.inl i, k), 0) (pd (ev (Sum.inl i, k), 0) (JJ (u ^ 2) c)) x ^ 2 ≤ 2 * u ^ 2 * (1 / ‖x.1.1 i - c‖) ^ 2
      have : ∀ᵐ z : Z, z.1.1 i ≠ c := Measure.quasiMeasurePreserving_fst.ae (Measure.quasiMeasurePreserving_fst.ae (ae_particle (volume.ae_ne c) i))
      exact this.mono fun z hz => by simpa using (g z).2 hz
    --> k : Fin 3;  i : Fin 4;  bp : B (pd (ev (Sum.inr i, k), 0) (P2 φ)) p
    --> ⊢ -(η * (2.42 * u * p)) ≤ ∫ (z : Y × Y), pd (ev (Sum.inr i, k), 0) (P2 φ) z * pd (ev (Sum.inr i, k), 0) K z ∧ ∫ (z : Y × Y), pd (ev (Sum.inr i, k), 0) K z ^ 2 ≤ (u + p) ^ 2
    · have g (z : Z) := G_d (c := c) u2 sJ z (ev (.inr i,k),0) z.1.2 i k (G (u^2) c z.2.2) _ (G_sub u2 c z.1.1 z.2.1) (fun s => by simp [JJ, ev, mul_comm])
      --> g : ∀ (z : Z), pd (ev (Sum.inr i, k), 0) (JJ (u ^ 2) c) z ^ 2 ≤ u ^ 2 ∧ (z.1.2 i ≠ c → pd (ev (Sum.inr i, k), 0) (pd (ev (Sum.inr i, k), 0) (JJ (u ^ 2) c)) z ^ 2 ≤ 2 * u ^ 2 * (1 / ‖z.1.2 i - c‖ ^ 2))
      refine dir Sx (fun _ => rfl) _ rfl (w := fun z => 1/‖z.1.2 i-c‖) tP h.tQ sJ (fun _ => mul_comm _ _) (fun z => by simp only [JJ, Sx_ap]; ring) hu h.bQ bη bp (by simpa only [P2, mul_assoc] using (h.h2 i c).tensor1 h.b) (JJ_le u2 c) (fun z => (g z).1) ?_
      --> ⊢ ∀ᵐ (x : Z), pd (ev (Sum.inr i, k), 0) (pd (ev (Sum.inr i, k), 0) (JJ (u ^ 2) c)) x ^ 2 ≤ 2 * u ^ 2 * (1 / ‖x.1.2 i - c‖) ^ 2
      have : ∀ᵐ z : Z, z.1.2 i ≠ c := Measure.quasiMeasurePreserving_fst.ae (Measure.quasiMeasurePreserving_snd.ae (ae_particle (volume.ae_ne c) i))
      exact this.mono fun z hz => by simpa using (g z).2 hz
  have I {w : Y → ℝ} (hw : Weight w) : Integrable fun z : Z => w z.1 * (P2 φ z * K z) :=
    ((hw.comp Onto.fst).mul_rapid (tP.mul_smooth tK.smooth).rapid).integrable
  have i1 := I (hV.comp Onto.fst); have i2 := I (hV.comp Onto.snd); have i3 := I W_w.weight
  --> i1 : Integrable (fun z => V z.1.1 * (P2 φ z * K z)) volume
  --> i2 : Integrable (fun z => V z.1.2 * (P2 φ z * K z)) volume
  --> i3 : Integrable (fun z => W z.1 * (P2 φ z * K z)) volume
  have i4 (a : Ix) := (((tP.pd (ev a,0)).mul_smooth (tK.pd (ev a,0)).smooth).div_const 2).integrable
  --> i4 : ∀ (a : Ix), Integrable (fun x => pd (ev a, 0) (P2 φ) x * pd (ev a, 0) K x / 2) volume
  have i5 (a : Ix) := ((tK.pd (ev a,0)).pow 2).integrable
  --> i5 : ∀ (a : Ix), Integrable (fun x => pd (ev a, 0) K x ^ 2) volume
  have s4 := integrable_finsetSum univ fun a _ => i4 a
  --> s4 : Integrable (fun a => ∑ i, pd (ev i, 0) (P2 φ) a * pd (ev i, 0) K a / 2) volume
  have s5 := integrable_finsetSum univ fun a _ => i5 a
  --> s5 : Integrable (fun a => ∑ i, pd (ev i, 0) K a ^ 2) volume
  have iL := s4.fun_add ((i1.fun_add i2).fun_add i3)
  --> iL : Integrable (fun i => ∑ i_1, pd (ev i_1, 0) (P2 φ) i * pd (ev i_1, 0) K i / 2 + (V i.1.1 * (P2 φ i * K i) + V i.1.2 * (P2 φ i * K i) + W i.1 * (P2 φ i * K i))) volume
  have iR := s5.fun_add (tK.pow 2).integrable
  --> iR : Integrable (fun i => ∑ i_1, pd (ev i_1, 0) K i ^ 2 + K i ^ 2) volume
  have m := integral_mono iL.integral_prod_right ((h.b.mem.integrable_sq.fun_add iR.integral_prod_right).const_mul τ) fun y => by
    --> y : Y
    --> ⊢ ∫ (x : Y), ∑ i, pd (ev i, 0) (P2 φ) (x, y) * pd (ev i, 0) K (x, y) / 2 + (V (x, y).1.1 * (P2 φ (x, y) * K (x, y)) + V (x, y).1.2 * (P2 φ (x, y) * K (x, y)) + W (x, y).1 * (P2 φ (x, y) * K (x, y))) ≤ τ * (φ y ^ 2 + ∫ (x : Y), ∑ i, pd (ev i, 0) K (x, y) ^ 2 + K (x, y) ^ 2)
    have := st _ (slice tK y) (fun i j e a b => by simp [hK, JJ, Q2, G_perm, h.anti i j e]) (φ y)
    --> this : φ y * ∫ (z : Y), ∑ a, pd (ev a) φ z * pd (ev a) (fun x => K (x, y)) z / 2 + (V z.1 + V z.2 + W z) * (φ z * K (z, y)) ≤ τ * (φ y ^ 2 + ∫ (z : Y), ∑ a, pd (ev a) (fun x => K (x, y)) z ^ 2 + K (z, y) ^ 2)
    simp only [pd_slice tK, dP]
    --> ⊢ ∫ (x : Y), ∑ x_1, pd (ev x_1) φ x * φ y * pd (ev x_1) (fun x => K (x, y)) x / 2 + (V x.1 * (P2 φ (x, y) * K (x, y)) + V x.2 * (P2 φ (x, y) * K (x, y)) + W x * (P2 φ (x, y) * K (x, y))) ≤ τ * (φ y ^ 2 + ∫ (x : Y), ∑ x_1, pd (ev x_1) (fun x => K (x, y)) x ^ 2 + K (x, y) ^ 2)
    refine le_of_eq_of_le ?_ this
    --> ⊢ … = φ y * ∫ (z : Y), ∑ a, pd (ev a) φ z * pd (ev a) (fun x => K (x, y)) z / 2 + (V z.1 + V z.2 + W z) * (φ z * K (z, y))
    rw [← integral_const_mul]; congr 1; ext x
    --> x : Y
    --> ⊢ … = φ y * (∑ a, pd (ev a) φ x * pd (ev a) (fun x => K (x, y)) x / 2 + (V x.1 + V x.2 + W x) * (φ x * K (x, y)))
    rw [mul_add, mul_sum]; congr 1
    --> ⊢ … = ∑ i, φ y * (pd (ev i) φ x * pd (ev i) (fun x => K (x, y)) x / 2)
    · exact sum_congr rfl fun _ _ => by ring
    --> ⊢ … + W x * (P2 φ (x, y) * K (x, y)) = φ y * ((V x.1 + V x.2 + W x) * (φ x * K (x, y)))
    · simp only [P2]; /-> ⊢ V x.1 * (φ x * φ y * K (x, y)) + V x.2 * (φ x * φ y * K (x, y)) + W x * (φ x * φ y * K (x, y)) = … -/ ring
  --> m : ∫ (x : Y) (x_1 : Y), ∑ i, pd (ev i, 0) (P2 φ) (x_1, x) * pd (ev i, 0) K (x_1, x) / 2 + (V (x_1, x).1.1 * (P2 φ (x_1, x) * K (x_1, x)) + V (x_1, x).1.2 * (P2 φ (x_1, x) * K (x_1, x)) + W (x_1, x).1 * (P2 φ (x_1, x) * K (x_1, x))) ≤ ∫ (x : Y), τ * (φ x ^ 2 + ∫ (x_1 : Y), ∑ i, pd (ev i, 0) K (x_1, x) ^ 2 + K (x_1, x) ^ 2)
  rw [integral_const_mul, integral_add h.b.mem.integrable_sq iR.integral_prod_right, ← ips iL, ← ips iR, h.one,
    integral_add s4 ((i1.fun_add i2).fun_add i3), integral_add (i1.fun_add i2) i3, integral_add i1 i2, integral_add s5 (tK.pow 2).integrable,
    integral_finsetSum _ fun a _ => i4 a, integral_finsetSum _ fun a _ => i5 a,
    odd0 Sy (fun _ => rfl) (fun z => V z.1.1 * (P2 φ z * K z)) (fun z => by simp only [hK, JJ, P2, Q2, Sy_ap]; ring),
    odd0 Sx (fun _ => rfl) (fun z => V z.1.2 * (P2 φ z * K z)) (fun z => by simp only [hK, JJ, P2, Q2, Sx_ap]; ring)] at m
  --> m : (∑ i, ∫ (a : Z), pd (ev i, 0) (P2 φ) a * pd (ev i, 0) K a / 2) + (0 + 0 + ∫ (a : Z), W a.1 * (P2 φ a * K a)) ≤ τ * (1 + ((∑ i, ∫ (a : Z), pd (ev i, 0) K a ^ 2) + ∫ (a : Z), K a ^ 2))
  simp only [integral_div, ← sum_div] at m
  --> m : (∑ i, ∫ (a : Z), …) / 2 + … ≤ …
  have a := card_nsmul_le_sum univ _ _ fun a _ => (D a).1
  --> a : #univ • -(η * (2.42 * u * p)) ≤ ∑ a, ∫ (z : Y × Y), pd (ev a, 0) (P2 φ) z * pd (ev a, 0) K z
  have b := sum_le_card_nsmul univ _ _ fun a _ => (D a).2
  --> b : ∑ a, ∫ (z : Y × Y), pd (ev a, 0) K z ^ 2 ≤ #univ • (u + p) ^ 2
  rw [show #(univ : Finset Ix) = 24 from rfl, nsmul_eq_mul] at a b
  --> a : ↑24 * -(η * (2.42 * u * p)) ≤ ∑ a, ∫ (z : Y × Y), pd (ev a, 0) (P2 φ) z * pd (ev a, 0) K z
  --> b : ∑ a, ∫ (z : Y × Y), pd (ev a, 0) K z ^ 2 ≤ ↑24 * (u + p) ^ 2
  have := mul_le_mul_of_nonneg_left (add_le_add b bK) hτ
  --> this : τ * ((∑ a, ∫ (z : Y × Y), pd (ev a, 0) K z ^ 2) + ∫ (x : Z), (JJ (u ^ 2) c x * Q2 φ x) ^ 2) ≤ τ * (↑24 * (u + p) ^ 2 + 1 ^ 2)
  push_cast at a this
  --> a : 24 * -(η * (2.42 * u * p)) ≤ ∑ a, ∫ (z : Y × Y), pd (ev a, 0) (P2 φ) z * pd (ev a, 0) K z
  --> this : … ≤ τ * (24 * (u + p) ^ 2 + 1 ^ 2)
  simp only [hK] at m a this
  --> m : (∑ x, ∫ (a : Z), pd (ev x, 0) (P2 φ) a * pd (ev x, 0) (fun z => JJ (u ^ 2) c z * Q2 φ z) a) / 2 + (0 + 0 + ∫ (a : Z), W a.1 * (P2 φ a * (JJ (u ^ 2) c a * Q2 φ a))) ≤ τ * (1 + ((∑ x, ∫ (a : Z), pd (ev x, 0) (fun z => JJ (u ^ 2) c z * Q2 φ z) a ^ 2) + ∫ (a : Z), (JJ (u ^ 2) c a * Q2 φ a) ^ 2))
  --> a : 24 * -(η * (2.42 * u * p)) ≤ ∑ x, ∫ (z : Y × Y), pd (ev x, 0) (P2 φ) z * pd (ev x, 0) (fun z => JJ (u ^ 2) c z * Q2 φ z) z
  --> this : τ * ((∑ x, ∫ (z : Y × Y), pd (ev x, 0) (fun z => JJ (u ^ 2) c z * Q2 φ z) z ^ 2) + …) ≤ τ * (24 * (u + p) ^ 2 + 1 ^ 2)
  linarith

end Sol
end
end

-- Module Marg
section
noncomputable section
namespace Sol
open QM Finset Filter Topology Real

variable {φ : Y → ℝ} {p u t η τ : ℝ}
def rr (φ : Y → ℝ) (y : X) := √(∫ x, φ (x,y)^2)
lemma rr_sq (y) : rr φ y^2 = ∫ x, φ (x,y)^2 := sq_sqrt (by positivity)
lemma Good.rap (h : Good φ p) : Rapid (rr φ) := by
  have k := IsCompact.image h.test.compact continuous_snd
  --> k : IsCompact (Prod.snd '' tsupport φ)
  have k1 := IsCompact.image h.test.compact continuous_fst
  --> k1 : IsCompact (Prod.fst '' tsupport φ)
  have cφ := h.test.continuous
  --> cφ : Continuous φ
  have c : Continuous (rr φ) := by
    refine Continuous.sqrt (continuousOn_univ.1 (continuousOn_integral_of_compact_support k1 (Continuous.continuousOn (by fun_prop)) fun y x _ hx => ?_))
    --> y x : X;  x✝ : y ∈ Set.univ;  hx : x ∉ Prod.fst '' tsupport φ  ⊢ φ (x, y) ^ 2 = 0
    by_contra e; /-> e : ¬φ (x, y) ^ 2 = 0  ⊢ False -/ exact hx ⟨(x,y), subset_tsupport _ (by simpa using e), rfl⟩
  have s : HasCompactSupport (rr φ) := .intro k fun y hy => by
    --> y : X;  hy : y ∉ Prod.snd '' tsupport φ  ⊢ rr φ y = 0
    have this (x : X) : φ (x,y) = 0 := by by_contra e; /-> e : ¬φ (x, y) = 0  ⊢ False -/ exact hy ⟨(x,y), subset_tsupport _ e, rfl⟩
    simp [rr, this]
  refine ⟨c.measurable, fun n => ?_⟩
  --> n : ℕ  ⊢ ∃ C, ∀ (x : X), (1 + ‖x‖) ^ n * |rr φ x| ≤ C
  obtain ⟨C, hC⟩ := (show Continuous fun x : X => (1+‖x‖)^n*|rr φ x| by fun_prop).bounded_above_of_compact_support s.abs.mul_left
  --> C : ℝ;  hC : ∀ (x : X), ‖(1 + ‖x‖) ^ n * |rr φ x|‖ ≤ C
  exact ⟨C, fun x => le_of_abs_le (hC x)⟩
lemma Good.marg (h : Good φ p) {w : X → ℝ} (hw : Weight w) : ∫ y, w y * rr φ y^2 = ∫ z : Y, w z.2 * φ z^2 := by
  rw [ips ((hw.comp Onto.snd).mul_rapid (h.test.pow 2).rapid).integrable]; /-> ⊢ ∫ (y : X), w y * rr φ y ^ 2 = ∫ (y : X) (x : X), w (x, y).2 * φ (x, y) ^ 2 -/ simp only [rr_sq, integral_const_mul]
lemma Good.r1 (h : Good φ p) : ∫ y, rr φ y^2 = 1 := by simpa [h.one] using h.marg (.const 1)
lemma Good.br (h : Good φ p) : B (rr φ) 1 := ⟨h.rap.memLp, zero_le_one, by simp [h.r1]⟩
def RR (φ : Y → ℝ) (z : Y) := rr φ z.1 * rr φ z.2
lemma bW {f : Y → ℝ} (h : ∀ i j, B (fun z : Y => 1/‖z.1 i-z.2 j‖*f z) (2*p)) : B (fun z => W z*f z) (32*p) := by
  simp only [W, sum_mul]; /-> ⊢ B (fun z => ∑ x, ∑ i, 1 / ‖z.1 x - z.2 i‖ * f z) (32 * p) -/ exact (B.sum fun i => B.sum (h i)).up (by linarith)
lemma Good.bWR (h : Good φ p) : B (fun z => W z*RR φ z) (32*p) := bW fun i j => by
  --> ⊢ B (fun z => 1 / ‖z.1 i - z.2 j‖ * RR φ z) (2 * p)
  have m : MemLp (fun z : Y => 1/‖z.1 i-z.2 j‖*RR φ z) 2 := ((w_pair i j).mul_rapid (h.rap.tensor h.rap)).memLp
  refine ⟨m, (h.h1 0 0).pos, ?_⟩
  --> ⊢ ∫ (x : Y), (1 / ‖x.1 i - x.2 j‖ * RR φ x) ^ 2 ≤ (2 * p) ^ 2
  rw [ips m.integrable_sq]
  --> ⊢ ∫ (y : X) (x : X), (1 / ‖(x, y).1 i - (x, y).2 j‖ * RR φ (x, y)) ^ 2 ≤ (2 * p) ^ 2
  refine (integral_mono m.integrable_sq.integral_prod_right (h.br.mem.integrable_sq.const_mul ((2*p)^2)) fun y => ?_).trans (by rw [integral_const_mul, h.r1, mul_one])
  --> y : X  ⊢ ∫ (x : X), (1 / ‖(x, y).1 i - (x, y).2 j‖ * RR φ (x, y)) ^ 2 ≤ (2 * p) ^ 2 * rr φ y ^ 2
  have := (h.h2 i (y j)).le
  --> this : ∫ (x : Y), (1 / ‖x.2 i - y j‖ * φ x) ^ 2 ≤ (2 * p) ^ 2
  simp only [RR, mul_pow, ← mul_assoc, integral_mul_const] at this ⊢
  --> this : ∫ (x : Y), (1 / ‖x.2 i - y j‖) ^ 2 * φ x ^ 2 ≤ 2 ^ 2 * p ^ 2
  --> ⊢ (∫ (a : X), (1 / ‖a i - y j‖) ^ 2 * rr φ a ^ 2) * rr φ y ^ 2 ≤ 2 ^ 2 * p ^ 2 * rr φ y ^ 2
  rw [h.marg (Weight₂.sq (by fun_prop))]
  --> ⊢ (∫ (z : Y), (1 / ‖z.2 i - y j‖) ^ 2 * φ z ^ 2) * rr φ y ^ 2 ≤ 2 ^ 2 * p ^ 2 * rr φ y ^ 2
  gcongr
lemma Good.ov (h : Good φ p) : ∫ z, Q2 φ z*P2 φ z ≤ ∫ z, |φ z| * RR φ z := by
  have I := h.bQ.int h.bP
  --> I : Integrable (fun x => Q2 φ x * P2 φ x) volume
  rw [ip I]
  --> ⊢ ∫ (x : Y) (y : Y), Q2 φ (x, y) * P2 φ (x, y) ≤ ∫ (z : Y), |φ z| * RR φ z
  refine integral_mono I.integral_prod_left (h.b.abs.int (h.br.tensor1 h.br)) fun z => ?_
  --> z : Y  ⊢ ∫ (y : Y), Q2 φ (z, y) * P2 φ (z, y) ≤ |φ z| * RR φ z
  have b1 (y) : B (fun x => φ (x,y)) (rr φ y) := ⟨(slice h.test y).memLp, sqrt_nonneg _, (rr_sq y).ge⟩
  have b2 : B (fun y => φ (z.1,y)) (rr φ z.1) := (b1 z.1).mono (h.test.continuous.comp (by fun_prop)).aestronglyMeasurable (.of_forall fun _ => (h.flip _ _).le)
  have := mul_le_mul_of_nonneg_left (((b1 z.2).tensor b2).cs h.b) (abs_nonneg (φ z))
  --> this : |φ z| * |∫ (x : X × X), φ (x.1, z.2) * φ (z.1, x.2) * φ x| ≤ |φ z| * (rr φ z.2 * rr φ z.1 * 1)
  rw [← abs_mul, ← integral_const_mul] at this
  --> this : |∫ (a : X × X), φ z * (φ (a.1, z.2) * φ (z.1, a.2) * φ a)| ≤ |φ z| * (rr φ z.2 * rr φ z.1 * 1)
  refine le_of_eq_of_le ?_ ((le_of_abs_le this).trans_eq (by simp only [RR]; /-> ⊢ |φ z| * (rr φ z.2 * rr φ z.1 * 1) = |φ z| * (rr φ z.1 * rr φ z.2) -/ ring))
  --> ⊢ ∫ (y : Y), Q2 φ (z, y) * P2 φ (z, y) = ∫ (a : X × X), φ z * (φ (a.1, z.2) * φ (z.1, a.2) * φ a)
  simp only [P2, Q2]; congr 1; ext y; /-> y : Y  ⊢ φ (z.1, y.2) * φ (y.1, z.2) * (φ z * φ y) = φ z * (φ (y.1, z.2) * φ (z.1, y.2) * φ y) -/ ring

lemma Good.sig (h : Good φ p) (hu : 0 < u) (c) {v : ℝ} (v0 : 0 ≤ v)
    (hv : v + (∫ z : Y, FF (u^2) c z.2*φ z^2)^2 ≤ ∫ z : Y, FF (2*u^2) c z.2*φ z^2) :
    1.02*u*v^2 ≤ ∫ z : Z, JJ (u^2) c z * (W z.1 * RR φ z.1 * RR φ z.2) * P2 (RR φ) z := by
  have u2 := sq_nonneg u
  --> u2 : 0 ≤ u ^ 2
  have sF := FF_slow u2 c; have sG := G_slow u2 c; have sF2 := FF_slow (t := 2*u^2) (by positivity) c
  --> sF : Slow (FF (u ^ 2) c);  sG : Slow (G (u ^ 2) c);  sF2 : Slow (FF (2 * u ^ 2) c)
  rw [← h.marg sF.weight, ← h.marg sF2.weight] at hv
  --> hv : v + (∫ (y : X), FF (u ^ 2) c y * rr φ y ^ 2) ^ 2 ≤ ∫ (y : X), FF (2 * u ^ 2) c y * rr φ y ^ 2
  have r := h.rap.pow 2
  --> r : Rapid fun x => rr φ x ^ 2
  have rG := r.slow_mul sG; have rF := r.slow_mul sF
  --> rG : Rapid fun x => G (u ^ 2) c x * rr φ x ^ 2;  rF : Rapid fun x => FF (u ^ 2) c x * rr φ x ^ 2
  set m := ∫ x, G (u^2) c x * rr φ x^2 with hm
  have m0 : 0 ≤ m := integral_nonneg fun x => mul_nonneg (G_mem u2 c x).1 (sq_nonneg _)
  have m1 : m ≤ _ := integral_mono rG.integrable rF.integrable fun x => mul_le_mul_of_nonneg_right (G_le u2 c x) (sq_nonneg _)
  --> m1 : m ≤ ∫ (x : X), FF (u ^ 2) c x * rr φ x ^ 2
  have m2 := integral_mono (r.slow_mul sF2).integrable (rG.slow_mul sF).integrable fun x => by
    --> x : X  ⊢ FF (2 * u ^ 2) c x * rr φ x ^ 2 ≤ FF (u ^ 2) c x * (G (u ^ 2) c x * rr φ x ^ 2)
    dsimp only; rw [← mul_assoc]; /-> ⊢ FF (2 * u ^ 2) c x * rr φ x ^ 2 ≤ FF (u ^ 2) c x * G (u ^ 2) c x * rr φ x ^ 2 -/ exact mul_le_mul_of_nonneg_right (G_ge u2 c x) (sq_nonneg _)
  --> m2 : ∫ (x : X), FF (2 * u ^ 2) c x * rr φ x ^ 2 ≤ ∫ (x : X), FF (u ^ 2) c x * (G (u ^ 2) c x * rr φ x ^ 2)
  refine le_trans ?_ ((signal hu c (rG.sub (r.const_mul m))).trans_eq ?_)
  --> ⊢ 1.02 * u * v ^ 2 ≤ 1.02 * u * (∫ (x : X), FF (u ^ 2) c x * (G (u ^ 2) c x * rr φ x ^ 2 - m * rr φ x ^ 2)) ^ 2
  · gcongr
    --> ⊢ v ≤ ∫ (x : X), FF (u ^ 2) c x * (G (u ^ 2) c x * rr φ x ^ 2 - m * rr φ x ^ 2)
    simp only [mul_sub, mul_left_comm _ m]
    --> ⊢ v ≤ ∫ (x : X), FF (u ^ 2) c x * (G (u ^ 2) c x * rr φ x ^ 2) - m * (FF (u ^ 2) c x * rr φ x ^ 2)
    rw [integral_sub (rG.slow_mul sF).integrable (rF.integrable.const_mul m), integral_const_mul]
    --> ⊢ v ≤ (∫ (a : X), FF (u ^ 2) c a * (G (u ^ 2) c a * rr φ a ^ 2)) - m * ∫ (a : X), FF (u ^ 2) c a * rr φ a ^ 2
    nlinarith
  --> ⊢ ∫ (z : Y), W z * ((G (u ^ 2) c z.1 * rr φ z.1 ^ 2 - m * rr φ z.1 ^ 2) * (G (u ^ 2) c z.2 * rr φ z.2 ^ 2 - m * rr φ z.2 ^ 2)) = …
  have bR : B (RR φ) 1 := h.br.tensor1 h.br
  have I := ((h.bWR.tensor1 bR).int (bR.tensor1 bR)).bdd_mul (c := 1) (JJ_smooth (u^2) c).continuous.aestronglyMeasurable (.of_forall fun z => (sq_le_one_iff_abs_le_one _).1 (JJ_le u2 c z))
  --> I : Integrable (fun x => JJ (u ^ 2) c x * (W x.1 * RR φ x.1 * RR φ x.2 * (RR φ x.1 * RR φ x.2))) volume
  rw [ip (A := Y) (by simpa only [P2, mul_assoc] using I)]
  --> ⊢ … = ∫ (x : Y) (y : Y), JJ (u ^ 2) c (x, y) * (W (x, y).1 * RR φ (x, y).1 * RR φ (x, y).2) * P2 (RR φ) (x, y)
  congr 1; ext z
  --> z : Y
  --> ⊢ … = ∫ (y : Y), JJ (u ^ 2) c (z, y) * (W (z, y).1 * RR φ (z, y).1 * RR φ (z, y).2) * P2 (RR φ) (z, y)
  have e (a : ℝ) : a - m = ∫ x, (a*rr φ x^2 - G (u^2) c x*rr φ x^2) := by
    rw [integral_sub (r.integrable.const_mul a) rG.integrable, integral_const_mul, h.r1, mul_one]
  trans W z * RR φ z^2 * ((G (u^2) c z.1-m)*(G (u^2) c z.2-m))
  --> ⊢ … = W z * RR φ z ^ 2 * ((G (u ^ 2) c z.1 - m) * (G (u ^ 2) c z.2 - m))
  · unfold RR; /-> ⊢ … = W z * (rr φ z.1 * rr φ z.2) ^ 2 * … -/ ring
  --> ⊢ W z * RR φ z ^ 2 * ((G (u ^ 2) c z.1 - m) * (G (u ^ 2) c z.2 - m)) = …
  rw [e, e, ← ipm, ← integral_const_mul]; congr 1; ext y; simp only [JJ, P2, RR]; /-> y : X × X  ⊢ W z * (rr φ z.1 * rr φ z.2) ^ 2 * ((G (u ^ 2) c z.1 * rr φ y.1 ^ 2 - G (u ^ 2) c y.1 * rr φ y.1 ^ 2) * (G (u ^ 2) c z.2 * rr φ y.2 ^ 2 - G (u ^ 2) c y.2 * rr φ y.2 ^ 2)) = (G (u ^ 2) c z.1 - G (u ^ 2) c y.1) * (G (u ^ 2) c z.2 - G (u ^ 2) c y.2) * (W z * (rr φ z.1 * rr φ z.2) * (rr φ y.1 * rr φ y.2)) * (rr φ z.1 * rr φ z.2 * (rr φ y.1 * rr φ y.2)) -/ ring

lemma Good.key (h : Good φ p) {V} (hV : Weight V) (st : Stat V φ τ) (hτ : 0 ≤ τ) (hu : 0 < u) (c) {v : ℝ} (v0 : 0 ≤ v)
    (hv : v + (∫ z : Y, FF (u^2) c z.2*φ z^2)^2 ≤ ∫ z : Y, FF (2*u^2) c z.2*φ z^2)
    (η0 : 0 ≤ η) (hη : 2-η^2 ≤ 2*∫ z, Q2 φ z*P2 φ z) :
    1.02*u*v^2 ≤ η*p*(29.04*u+122.56) + τ*(2+24*(u+p)^2) := by
  have bη := h.bQ.near h.bP η0 hη
  --> bη : B (fun x => Q2 φ x - P2 φ x) η
  have bR : B (RR φ) 1 := h.br.tensor1 h.br
  have bRR : B (P2 (RR φ)) 1 := bR.tensor1 bR
  have bd := (h.b.abs.tensor1 h.b.abs).near bRR (a := 1.415*η) (by positivity) (by
    --> ⊢ 2 - (1.415 * η) ^ 2 ≤ 2 * ∫ (x : Y × Y), |φ x.1| * |φ x.2| * P2 (RR φ) x
    simp only [P2, mul_mul_mul_comm |φ _| |φ _|]
    --> ⊢ 2 - (1.415 * η) ^ 2 ≤ 2 * ∫ (x : Y × Y), |φ x.1| * RR φ x.1 * (|φ x.2| * RR φ x.2)
    rw [ipm (fun z => |φ z| * RR φ z) (fun z => |φ z| * RR φ z)]
    --> ⊢ 2 - (1.415 * η) ^ 2 ≤ 2 * ((∫ (x : Y), |φ x| * RR φ x) * ∫ (x : Y), |φ x| * RR φ x)
    nlinarith [h.ov, sq_nonneg ((∫ z, |φ z| * RR φ z)-1), sq_nonneg η])
  --> bd : B (fun x => |φ x.1| * |φ x.2| - P2 (RR φ) x) (1.415 * η)
  have j {f : Z → ℝ} {a} (b : B f a) : B (fun z => JJ (u^2) c z*f z) a :=
    b.mono ((JJ_smooth _ c).continuous.aestronglyMeasurable.mul b.mem.1) (.of_forall fun z => by nlinarith [JJ_le (sq_nonneg u) c z, sq_nonneg (f z)])
  have b1 := j ((bW h.h12).tensor1 h.b)
  --> b1 : B (fun z => JJ (u ^ 2) c z * (W z.1 * φ z.1 * φ z.2)) (32 * p)
  have b2 := j (h.bWR.tensor1 bR)
  --> b2 : B (fun z => JJ (u ^ 2) c z * (W z.1 * RR φ z.1 * RR φ z.2)) (32 * p)
  have b3 := (j ((bW h.h12).abs.tensor1 h.b.abs)).add b2
  --> b3 : B (fun x => JJ (u ^ 2) c x * (|W x.1 * φ x.1| * |φ x.2|) + JJ (u ^ 2) c x * (W x.1 * RR φ x.1 * RR φ x.2)) (32 * p + 32 * p)
  have e := integral_add ((b1.int bη).fun_add (b3.int bd)) (b2.int bRR)
  rw [integral_add (b1.int bη) (b3.int bd)] at e
  have n := le_of_eq_of_le (e.symm.trans (by
    --> ⊢ ∫ (a : Z), JJ (u ^ 2) c a * (W a.1 * φ a.1 * φ a.2) * (Q2 φ a - P2 φ a) + (JJ (u ^ 2) c a * (|W a.1 * φ a.1| * |φ a.2|) + JJ (u ^ 2) c a * (W a.1 * RR φ a.1 * RR φ a.2)) * (|φ a.1| * |φ a.2| - P2 (RR φ) a) + JJ (u ^ 2) c a * (W a.1 * RR φ a.1 * RR φ a.2) * P2 (RR φ) a = ∫ (z : Z), W z.1 * (P2 φ z * (JJ (u ^ 2) c z * Q2 φ z))
    congr 1; ext z
    --> z : Z
    --> ⊢ JJ (u ^ 2) c z * (W z.1 * φ z.1 * φ z.2) * (Q2 φ z - P2 φ z) + (JJ (u ^ 2) c z * (|W z.1 * φ z.1| * |φ z.2|) + JJ (u ^ 2) c z * (W z.1 * RR φ z.1 * RR φ z.2)) * (|φ z.1| * |φ z.2| - P2 (RR φ) z) + JJ (u ^ 2) c z * (W z.1 * RR φ z.1 * RR φ z.2) * P2 (RR φ) z = …
    have : 0 ≤ W z.1 := by unfold W; /-> ⊢ 0 ≤ ∑ i, ∑ j, 1 / ‖z.1.1 i - z.1.2 j‖ -/ positivity
    simp only [abs_mul, abs_of_nonneg this, P2]
    --> ⊢ … * (Q2 φ z - φ z.1 * φ z.2) + (JJ (u ^ 2) c z * (W z.1 * |φ z.1| * |φ z.2|) + …) * (|φ z.1| * |φ z.2| - RR φ z.1 * RR φ z.2) + … * (RR φ z.1 * RR φ z.2) = W z.1 * (φ z.1 * φ z.2 * (JJ (u ^ 2) c z * Q2 φ z))
    rcases abs_choice (φ z.1) with a | a <;> rcases abs_choice (φ z.2) with b | b <;> rw [a, b] <;> ring)) (noise h hV st hτ hu c bη)
  --> n : ((∫ (a : Z), JJ (u ^ 2) c a * (W a.1 * φ a.1 * φ a.2) * (Q2 φ a - P2 φ a)) + ∫ (a : Z), (JJ (u ^ 2) c a * (|W a.1 * φ a.1| * |φ a.2|) + JJ (u ^ 2) c a * (W a.1 * RR φ a.1 * RR φ a.2)) * (|φ a.1| * |φ a.2| - P2 (RR φ) a)) + ∫ (a : Z), JJ (u ^ 2) c a * (W a.1 * RR φ a.1 * RR φ a.2) * P2 (RR φ) a ≤ 12 * (η * (2.42 * u * p)) + τ * (2 + 24 * (u + p) ^ 2)
  linarith [h.sig hu c v0 hv, (abs_le.1 (b1.cs bη)).1, (abs_le.1 (b3.cs bd)).1]

lemma Good.pur (h : Good φ p) {D : Y → ℝ} (bD : B D 1) (e : ∀ z, Q2 D z = P2 D z) :
    4*(∫ z, D z*φ z)^2 - 3 ≤ ∫ z, Q2 φ z*P2 φ z := by
  have b : B (P2 D) 1 := bD.tensor1 bD
  have e1 : ∫ z, P2 φ z*P2 D z = (∫ z, D z*φ z)^2 := by rw [sq, ← ipm]; congr 1; ext z; unfold P2; /-> z : Z  ⊢ φ z.1 * φ z.2 * (D z.1 * D z.2) = D z.1 * φ z.1 * (D z.2 * φ z.2) -/ ring
  have e2 : ∫ z, Q2 φ z*Q2 D z = ∫ z, P2 φ z*P2 D z := (invol Sy fun _ => rfl).integral_comp Sy.toHomeomorph.measurableEmbedding fun z => P2 φ z*P2 D z
  have s := ((h.bQ.add h.bP).add_sq (b.smul (-2))).symm.trans_ge (by positivity : (0:ℝ) ≤ _)
  --> s : 0 ≤ ((∫ (x : Z), (Q2 φ x + P2 φ x) ^ 2) + 2 * ∫ (x : Z), (Q2 φ x + P2 φ x) * (-2 * P2 D x)) + ∫ (x : Z), (-2 * P2 D x) ^ 2
  simp only [e] at e2
  --> e2 : ∫ (z : Z), Q2 φ z * P2 D z = ∫ (z : Z), P2 φ z * P2 D z
  simp only [mul_left_comm _ (-2:ℝ), mul_pow, integral_const_mul] at s
  --> s : 0 ≤ (∫ (x : Z), (Q2 φ x + P2 φ x) ^ 2) + -2 * (2 * ∫ (a : Z), (Q2 φ a + P2 φ a) * P2 D a) + (-2) ^ 2 * ∫ (a : Z), P2 D a ^ 2
  simp only [add_mul] at s
  --> s : 0 ≤ (∫ (x : Z), (Q2 φ x + P2 φ x) ^ 2) + -2 * (2 * ∫ (a : Z), Q2 φ a * P2 D a + P2 φ a * P2 D a) + (-2) ^ 2 * ∫ (a : Z), P2 D a ^ 2
  rw [h.bQ.add_sq h.bP, integral_add (h.bQ.int b) (h.bP.int b)] at s
  --> s : 0 ≤ (((∫ (x : Z), Q2 φ x ^ 2) + 2 * ∫ (x : Z), Q2 φ x * P2 φ x) + ∫ (x : Z), P2 φ x ^ 2) + -2 * (2 * ((∫ (a : Z), Q2 φ a * P2 D a) + ∫ (a : Z), P2 φ a * P2 D a)) + (-2) ^ 2 * ∫ (a : Z), P2 D a ^ 2
  linarith [b.le, h.bQ.le, h.bP.le]

end Sol
end
end

-- Module Up
def Up.Facts : Prop :=
  (∀ «p» : ℕ, «p» < (18 : ℕ) → ((0 : ℝ) < (Numerics.«ex» «p»))) ∧
  (∀ «i» : ℕ, «i» < (4 : ℕ) → ((0 : ℝ) < (Numerics.«WW» «i» «i»))) ∧
  ((((∑ «p» ∈ Finset.range (18 : ℕ), (∑ «q» ∈ Finset.range (18 : ℕ), (((Numerics.«PP» «p» «q») + (Numerics.«PP» «p» «q»)) * (Numerics.«hh» «p» «q»)))) + ((∑ «p» ∈ Finset.range (18 : ℕ), (∑ «q» ∈ Finset.range (18 : ℕ), (∑ «r» ∈ Finset.range (18 : ℕ), (∑ «s» ∈ Finset.range (18 : ℕ), ((((((Numerics.«PP» «p» «q») + (Numerics.«PP» «p» «q»)) * ((Numerics.«PP» «r» «s») + (Numerics.«PP» «r» «s»))) - ((Numerics.«PP» «p» «s») * (Numerics.«PP» «q» «r»))) - ((Numerics.«PP» «p» «s») * (Numerics.«PP» «q» «r»))) * (Numerics.«gg» «p» «q» «r» «s»)))))) / (2 : ℝ)))) < (-(38 : ℝ))) ∧
  True
section
noncomputable section
namespace Sol
open QM Finset Filter Topology Real

open Numerics
def bas (p : ℕ) : Space → ℝ := gto (ex p) !₂[ce p 0, ce p 1, ce p 2] (fun _ => 0)
def R1 : Space := !₂[4.144, 0.609, 0]
def R2 : Space := !₂[-3.985, 0.115, 0]
def R3 : Space := !₂[1.913, -0.42, 0]
lemma nuc (y : Space) : (nuclei.map fun n => n.1 / ‖y - n.2‖).sum = 2*(1/‖y-R1‖)+4*(1/‖y-R2‖)+4*(1/‖y-R3‖) := by
  simp only [nuclei, R1, R2, R3, List.map, List.sum_cons, List.sum_nil]; /-> ⊢ 2 / ‖y - !₂[4.144, 0.609, 0]‖ + (4 / ‖y - !₂[-3.985, 0.115, 0]‖ + (4 / ‖y - !₂[1.913, -0.42, 0]‖ + 0)) = 2 * (1 / ‖y - !₂[4.144, 0.609, 0]‖) + 4 * (1 / ‖y - !₂[-3.985, 0.115, 0]‖) + 4 * (1 / ‖y - !₂[1.913, -0.42, 0]‖) -/ ring
abbrev Mol := molecule 8 4 nuclei
lemma reg : Regular Mol := regular_molecule _ _ _
lemma upper (h : Up.Facts) : Mol.groundEnergy < nuclearRepulsion nuclei - 38 := by
  obtain ⟨h1, h2, h3, -⟩ := h
  --> h1 : ∀ p < 18, 0 < ex p;  h2 : ∀ i < 4, 0 < WW i i
  --> h3 : ∑ p ∈ range 18, ∑ q ∈ range 18, (PP p q + PP p q) * hh p q + (∑ p ∈ range 18, ∑ q ∈ range 18, ∑ r ∈ range 18, ∑ s ∈ range 18, ((PP p q + PP p q) * (PP r s + PP r s) - PP p s * PP q r - PP p s * PP q r) * gg p q r s) / 2 < -38
  have hb : ∀ p < 18, Trial (bas p) := fun p hp => by have := h1 p hp; unfold bas; /-> p : ℕ;  hp : p < 18;  this : 0 < ex p  ⊢ Trial (gto (ex p) !₂[ce p 0, ce p 1, ce p 2] fun x => 0) -/ fun_prop (disch := assumption)
  have ho := orbitals_of_gramSchmidt (n := 4) (U := UU) hb SS co WW (fun p hp q hq => by
    --> p : ℕ;  hp : p < 18;  q : ℕ;  hq : q < 18  ⊢ ∫ (y : Space), bas p y * bas q y = SS p q
    rw [bas, bas, gto_overlap (add_pos (h1 p hp) (h1 q hq)), Fin.prod_univ_three]; /-> ⊢ qm_overlap (ex p) (!₂[ce p 0, ce p 1, ce p 2].ofLp 0) 0 (ex q) (!₂[ce q 0, ce q 1, ce q 2].ofLp 0) 0 * qm_overlap (ex p) (!₂[ce p 0, ce p 1, ce p 2].ofLp 1) 0 (ex q) (!₂[ce q 0, ce q 1, ce q 2].ofLp 1) 0 * qm_overlap (ex p) (!₂[ce p 0, ce p 1, ce p 2].ofLp 2) 0 (ex q) (!₂[ce q 0, ce q 1, ce q 2].ofLp 2) 0 = SS p q -/ rfl)
    (fun j _ i _ => by rw [WW]; try simp [Finset.sum_attach (f := fun k => WW k j * WW k i / WW k k)]) (fun i p => by rw [UU]) h2
  --> ho : Orbitals 4 (combine 18 bas UU)
  obtain ⟨a, b, c⟩ := occupy_spec (N := 8) ho ho rfl
  --> a : Trial (occupy 8 4 (combine 18 bas UU) (combine 18 bas UU))
  --> b : Pauli 4 (occupy 8 4 (combine 18 bas UU) (combine 18 bas UU))
  --> c : ∫ (x : Config 8), occupy 8 4 (combine 18 bas UU) (combine 18 bas UU) x ^ 2 = 1
  refine reg.groundEnergy_lt ((smoothable_pauli 4).admits a b) ?_
  --> ⊢ Mol.energy (occupy 8 4 (combine 18 bas UU) (combine 18 bas UU)) < (nuclearRepulsion nuclei - 38) * ∫ (x : Config 8), occupy 8 4 (combine 18 bas UU) (combine 18 bas UU) x ^ 2
  rw [c, ← form_self, (elements_molecule 8 4 nuclei).density (P := PP) (Q := PP) hb ho ho rfl (fun _ _ => rfl) (fun _ _ => rfl)]
  rw [mul_one, add_assoc, sub_eq_add_neg _ (38:ℝ), add_lt_add_iff_left]
  --> ⊢ ∑ p ∈ range 18, ∑ q ∈ range 18, (PP p q + PP p q) * form₁ (fun y => -(List.map (fun n => n.1 / ‖y - n.2‖) nuclei).sum) (bas p) (bas q) + (∑ p ∈ range 18, ∑ q ∈ range 18, ∑ r ∈ range 18, ∑ s ∈ range 18, ((PP p q + PP p q) * (PP r s + PP r s) - PP p s * PP q r - PP p s * PP q r) * ∫ (y : Space) (z : Space), (bas p * bas q) y * (bas r * bas s) z / ‖y - z‖) / 2 < -38
  refine lt_of_eq_of_lt ?_ h3
  --> ⊢ … = ∑ p ∈ range 18, ∑ q ∈ range 18, (PP p q + PP p q) * hh p q + (∑ p ∈ range 18, ∑ q ∈ range 18, ∑ r ∈ range 18, ∑ s ∈ range 18, ((PP p q + PP p q) * (PP r s + PP r s) - PP p s * PP q r - PP p s * PP q r) * gg p q r s) / 2
  refine congrArg₂ (fun a b : ℝ => a + b / 2) ?_ ?_
  --> ⊢ ∑ p ∈ range 18, ∑ q ∈ range 18, (PP p q + PP p q) * form₁ (fun y => -(List.map (fun n => n.1 / ‖y - n.2‖) nuclei).sum) (bas p) (bas q) = ∑ p ∈ range 18, ∑ q ∈ range 18, (PP p q + PP p q) * hh p q
  · refine sum_congr rfl fun p hp => sum_congr rfl fun q hq => congrArg _ ?_
    --> p : ℕ;  hp : p ∈ range 18;  q : ℕ;  hq : q ∈ range 18
    --> ⊢ form₁ (fun y => -(List.map (fun n => n.1 / ‖y - n.2‖) nuclei).sum) (bas p) (bas q) = hh p q
    rw [mem_range] at hp hq
    --> hp : p < 18;  hq : q < 18
    have t1 := hb p hp; have t2 := hb q hq
    --> t1 : Trial (bas p);  t2 : Trial (bas q)
    have k := add_pos (h1 p hp) (h1 q hq)
    --> k : 0 < ex p + ex q
    simp only [nuc]
    --> ⊢ form₁ (fun y => -(2 * (1 / ‖y - R1‖) + 4 * (1 / ‖y - R2‖) + 4 * (1 / ‖y - R3‖))) (bas p) (bas q) = hh p q
    rw [form₁_eq (by fun_prop) t1 t2]
    --> ⊢ ∑ k, (∫ (x : Space), pd (unit k) (bas p) x * pd (unit k) (bas q) x) / 2 + ∫ (x : Space), -(2 * (1 / ‖x - R1‖) + 4 * (1 / ‖x - R2‖) + 4 * (1 / ‖x - R3‖)) * (bas p x * bas q x) = hh p q
    simp (disch := fun_prop) only [neg_mul, add_mul, mul_assoc, integral_neg, integral_add, integral_const_mul]
    --> ⊢ … + -(((2 * ∫ (a : Space), 1 / ‖a - R1‖ * (bas p a * bas q a)) + 4 * ∫ (a : Space), 1 / ‖a - R2‖ * (bas p a * bas q a)) + 4 * ∫ (a : Space), 1 / ‖a - R3‖ * (bas p a * bas q a)) = hh p q
    simp only [bas, gto_slopes k, gto_coulomb k, hermiteCoulomb_eq]
    simp [hh, att, hs, pr, pc, ov, sl, hermiteSum, productCentre, R1, R2, R3, Fin.sum_univ_three, Fin.prod_univ_three]
    ring
  --> ⊢ ∑ p ∈ range 18, … = ∑ p ∈ range 18, …
  · refine sum_congr rfl fun p hp => sum_congr rfl fun q hq => sum_congr rfl fun r hr => sum_congr rfl fun s h => congrArg _ ?_
    --> p : ℕ;  hp : p ∈ range 18;  q : ℕ;  hq : q ∈ range 18;  r : ℕ;  hr : r ∈ range 18;  s : ℕ
    --> h : s ∈ range 18
    --> ⊢ ∫ (y : Space) (z : Space), (bas p * bas q) y * (bas r * bas s) z / ‖y - z‖ = gg p q r s
    rw [mem_range] at hp hq hr h
    --> hp : p < 18;  hq : q < 18;  hr : r < 18;  h : s < 18
    simp only [Pi.mul_apply, bas, gto_repulsion (add_pos (h1 p hp) (h1 q hq)) (add_pos (h1 r hr) (h1 s h)), hermiteCoulomb_eq]
    simp [gg, hs, pr, pc, hermiteSum, productCentre]

end Sol
end
end

-- Module Lad
section
noncomputable section
namespace Sol
open QM Finset Filter Topology Real

variable {ψ : Config 8 → ℝ} {t b p s : ℝ}
def M (ψ : Config 8 → ℝ) (t : ℝ) (c : Space) := 4 * ∫ x, ga t c (x 0) * ψ x^2
lemma ga_int (h : Test ψ) (t c) (i : Fin 8) : Integrable fun x : Config 8 => ga t c (x i) * ψ x^2 := (h.pow 2).integrable_mul (by fun_prop)
lemma M_pos (ψ t c) : 0 ≤ M ψ t c := by unfold M ga; /-> ⊢ 0 ≤ 4 * ∫ (x : Config 8), rexp (-t * ‖x 0 - c‖ ^ 2) * ψ x ^ 2 -/ positivity
lemma conv (h : Test ψ) (ht : 0 < t) (H : ∀ c, M ψ (2*t) c ≤ b) (c) : M ψ t c ≤ 2.83*b := by
  have b0 := (M_pos ..).trans (H 0)
  --> b0 : 0 ≤ b
  have k (x c : Space) {s : ℝ} (hs : 0 < s) : ∫ z, ga (2*s) c z * ga (2*s) z x = ga s c x * (√π/2/√s)^3 := by
    have := Kernel.cloud_overlap (s := 1/(2*s)) (t := 1/(2*s)) (by positivity) (by positivity) x c
    --> this : ∫ (z : Space), rexp (-‖z - x‖ ^ 2 / (1 / (2 * s))) * rexp (-‖z - c‖ ^ 2 / (1 / (2 * s))) = rexp (-‖x - c‖ ^ 2 / (1 / (2 * s) + 1 / (2 * s))) * (√π * √(1 / (2 * s)) * √(1 / (2 * s)) / √(1 / (2 * s) + 1 / (2 * s))) ^ 3
    rw [mul_assoc, mul_self_sqrt (by positivity), show 1/(2*s)+1/(2*s) = 1/s by ring] at this
    --> this : … = rexp (-‖x - c‖ ^ 2 / (1 / s)) * (√π * (1 / (2 * s)) / √(1 / s)) ^ 3
    convert this using 2
    --> ⊢ (fun z => ga (2 * s) c z * ga (2 * s) z x) = fun z => rexp (-‖z - x‖ ^ 2 / (1 / (2 * s))) * rexp (-‖z - c‖ ^ 2 / (1 / (2 * s)))
    · ext z; simp only [ga, norm_sub_rev x z, ← exp_add]; congr 1; field_simp; /-> z : Space  ⊢ -‖z - c‖ ^ 2 + -‖z - x‖ ^ 2 = -‖z - x‖ ^ 2 + -‖z - c‖ ^ 2 -/ ring
    --> ⊢ ga s c x = rexp (-‖x - c‖ ^ 2 / (1 / s))
    · simp [ga, mul_comm]
    --> ⊢ (√π / 2 / √s) ^ 3 = (√π * (1 / (2 * s)) / √(1 / s)) ^ 3
    · congr 1; rw [one_div s, sqrt_inv]; field_simp; /-> ⊢ s = √s ^ 2 -/ exact (sq_sqrt hs.le).symm
  have k2 : ∫ z, ga (2*t) c z = (√2)^3*(√π/2/√t)^3 := by
    convert k c c (half_pos ht) using 1
    --> ⊢ ∫ (z : Space), ga (2 * t) c z = ∫ (z : Space), ga (2 * (t / 2)) c z * ga (2 * (t / 2)) z c
    · congr 1; ext z; simp only [ga, norm_sub_rev c z, ← exp_add]; /-> z : Space  ⊢ rexp (-(2 * t) * ‖z - c‖ ^ 2) = rexp (-(2 * (t / 2)) * ‖z - c‖ ^ 2 + -(2 * (t / 2)) * ‖z - c‖ ^ 2) -/ ring_nf
    --> ⊢ √2 ^ 3 * (√π / 2 / √t) ^ 3 = ga (t / 2) c c * (√π / 2 / √(t / 2)) ^ 3
    · simp [ga]; /-> ⊢ √2 ^ 3 * (√π / 2 / √t) ^ 3 = (√π / 2 / (√t / √2)) ^ 3 -/ field_simp
  have i : Integrable (ga (2*t) c) := Integrable.of_integral_ne_zero (by rw [k2]; /-> ⊢ √2 ^ 3 * (√π / 2 / √t) ^ 3 ≠ 0 -/ positivity)
  have I := (i.mul_prod (h.pow 2).integrable).bdd_mul (f := fun z => ga (2*t) z.1 (z.2 0)) (c := 1) (Continuous.aestronglyMeasurable (by unfold ga; fun_prop)) (.of_forall fun z => by rw [norm_of_nonneg (ga_pos ..).le]; /-> z : Space × Config 8  ⊢ ga (2 * t) z.1 (z.2 0) ≤ 1 -/ exact ga_le (by positivity) ..)
  --> I : Integrable (fun x => ga (2 * t) x.1 (x.2 0) * (ga (2 * t) c x.1 * ψ x.2 ^ 2)) (volume.prod volume)
  have m := integral_mono I.integral_prod_left (i.mul_const (b/4)) fun z => by
    --> z : Space
    --> ⊢ ∫ (y : Config 8), ga (2 * t) (z, y).1 ((z, y).2 0) * (ga (2 * t) c (z, y).1 * ψ (z, y).2 ^ 2) ≤ ga (2 * t) c z * (b / 4)
    simp only [mul_left_comm _ (ga (2*t) c z), integral_const_mul]
    --> ⊢ ga (2 * t) c z * ∫ (a : Config 8), ga (2 * t) z (a 0) * ψ a ^ 2 ≤ ga (2 * t) c z * (b / 4)
    exact mul_le_mul_of_nonneg_left (by have := H z; unfold M at this; linarith) (ga_pos ..).le
  --> m : ∫ (x : Space) (y : Config 8), ga (2 * t) (x, y).1 ((x, y).2 0) * (ga (2 * t) c (x, y).1 * ψ (x, y).2 ^ 2) ≤ ∫ (x : Space), ga (2 * t) c x * (b / 4)
  rw [← integral_prod _ I, integral_prod_symm _ I] at m
  --> m : ∫ (y : Config 8) (x : Space), … ≤ …
  simp only [← mul_assoc, integral_mul_const, mul_comm (ga (2*t) _ _) (ga (2*t) c _), k2] at m
  --> m : ∫ (y : Config 8), (∫ (a : Space), ga (2 * t) c a * ga (2 * t) a (y 0)) * ψ y ^ 2 ≤ √2 ^ 3 * (√π / 2 / √t) ^ 3 * (b / 4)
  have k' (x) : ∫ z, ga (2*t) z x * ga (2*t) c z = _ := (integral_congr_ae (.of_forall fun _ => mul_comm _ _)).trans (k x c ht)
  --> k' : ∀ (x : Space), ∫ (z : Space), ga (2 * t) z x * ga (2 * t) c z = ga t c x * (√π / 2 / √t) ^ 3
  simp only [k _ _ ht, k', mul_right_comm _ ((√π/2/√t)^3), integral_mul_const] at m
  --> m : (∫ (a : Config 8), ga t c (a 0) * ψ a ^ 2) * (√π / 2 / √t) ^ 3 ≤ √2 ^ 3 * (b / 4) * (√π / 2 / √t) ^ 3
  have m := le_of_mul_le_mul_right m (by positivity)
  --> m : ∫ (a : Config 8), ga t c (a 0) * ψ a ^ 2 ≤ √2 ^ 3 * (b / 4)
  have : √2^3 ≤ 2.83 := by grw [show √2 ≤ 1.4143 from sqrt_le_iff.2 (by norm_num)]; /-> ⊢ 1.4143 ^ 3 ≤ 2.83 -/ norm_num
  unfold M; /-> ⊢ 4 * ∫ (x : Config 8), ga t c (x 0) * ψ x ^ 2 ≤ 2.83 * b -/ nlinarith

lemma pt {y : ℝ} (hy : 0 ≤ y) : 1/y ≤ 0.0055*(1/y)^2 + 0.36 + 46*exp (-y^2) := by
  have e (b : ℝ) (h : y ≤ b) (k : b^2 ≤ 1000) : ((1-b^2/1000)^100)^10 ≤ exp (-y^2) := by
    rw [← pow_mul]; /-> ⊢ (1 - b ^ 2 / 1000) ^ (100 * 10) ≤ rexp (-y ^ 2) -/ exact (one_sub_div_pow_le_exp_neg (n := 1000) k).trans (by gcongr)
  have i (a : ℝ) (h : a ≤ y) (k : 0 < a) := one_div_le_one_div_of_le k h
  --> i : ∀ a ≤ y, 0 < a → 1 / y ≤ 1 / a
  rcases le_total y 0.1 with h | h0
  --> h : y ≤ 0.1
  · nlinarith [add_one_le_exp (-y^2), sq_nonneg (1/y-1000/11)]
  --> h0 : 0.1 ≤ y
  have q := sq_nonneg (1/y)
  --> q : 0 ≤ (1 / y) ^ 2
  have st (a b : ℝ) (ha : a ≤ y) (hb : y ≤ b) (H : 0 < a ∧ b^2 ≤ 1000 ∧ 1/a ≤ 0.36+46*((1-b^2/1000)^100)^10) : 1/y ≤ 0.0055*(1/y)^2 + 0.36 + 46*exp (-y^2) := by
    have := e b hb H.2.1
    --> this : ((1 - b ^ 2 / 1000) ^ 100) ^ 10 ≤ rexp (-y ^ 2)
    generalize ((1-b^2/1000)^100)^10 = w at *
    --> w : ℝ;  H : 0 < a ∧ b ^ 2 ≤ 1000 ∧ 1 / a ≤ 0.36 + 46 * w;  this : w ≤ rexp (-y ^ 2)
    linarith [i a ha H.1, H.2.2]
  rcases le_total y 1 with h | h0; /-> h : y ≤ 1 -/ exact st _ _ h0 h (by norm_num)
  --> h0 : 1 ≤ y
  rcases le_total y 2 with h | h0; /-> h : y ≤ 2 -/ exact st _ _ h0 h (by norm_num)
  --> h0 : 2 ≤ y
  rcases le_total y 2.4 with h | h0; /-> h : y ≤ 2.4 -/ exact st _ _ h0 h (by norm_num)
  --> h0 : 2.4 ≤ y
  rcases le_total y 2.58 with h | h0; /-> h : y ≤ 2.58 -/ exact st _ _ h0 h (by norm_num)
  --> h0 : 2.58 ≤ y
  rcases le_total y 2.7 with h | h0; /-> h : y ≤ 2.7 -/ exact st _ _ h0 h (by norm_num)
  --> h0 : 2.7 ≤ y
  rcases le_total y 2.78 with h | h0; /-> h : y ≤ 2.78 -/ exact st _ _ h0 h (by norm_num)
  --> h0 : 2.78 ≤ y
  linarith [i _ h0 (by norm_num), exp_pos (-y^2)]

lemma pot (x : Config 8) : coulomb nuclei x = (∑ i, ∑ j ∈ Iio i, 1/‖x i-x j‖) - ∑ i, (2*(1/‖x i-R1‖)+4*(1/‖x i-R2‖)+4*(1/‖x i-R3‖)) := by
  simp only [coulomb, nuc, sum_sub_distrib]
def Same (ψ : Config 8 → ℝ) := ∀ i, ∃ σ, Exchanges σ ψ ∧ σ 0 = i
lemma Same.m (h : Same ψ) (f : Space → ℝ) (i) : ∫ x, f (x i)*ψ x^2 = ∫ x, f (x 0)*ψ x^2 := by
  obtain ⟨σ, h, rfl⟩ := h i; /-> σ : Equiv.Perm (Fin 8);  h : Exchanges σ ψ  ⊢ ∫ (x : Config 8), f (x (σ 0)) * ψ x ^ 2 = ∫ (x : Config 8), f (x 0) * ψ x ^ 2 -/ exact h.mean_eq fun x => f (x 0)

lemma ladder (h : Test ψ) (n : ∫ x, ψ x^2 = 1) (S : Same ψ) (hp : ∀ i, ∫ x, gradSqOf i ψ x = p^2)
    (E : Mol.energy ψ ≤ nuclearRepulsion nuclei - 38) :
    p ≤ 20 ∧ ∃ u c, 0.45 ≤ u ∧ u ≤ 240 ∧ p ≤ 11.4*u ∧ 0.0237 + M ψ (u^2) c^2 ≤ M ψ (2*u^2) c := by
  have en (a : ℝ) (H : ∀ c, ∫ x, 1/‖x 0-c‖*ψ x^2 ≤ a) : 4*p^2+38 ≤ 80*a := by
    rw [energy_eq reg.weight h.trial] at E
    --> E : ∑ i, (∫ (x : Config 8), gradSqOf i ψ x) / (2 * Mol.mass i) + ∫ (x : Fin 8 → Space), Mol.potential x * ψ x ^ 2 ≤ nuclearRepulsion nuclei - 38
    have m := integral_mono (μ := volume) (f := fun x => nuclearRepulsion nuclei*ψ x^2 - ∑ i, (2*(1/‖x i-R1‖*ψ x^2)+4*(1/‖x i-R2‖*ψ x^2)+4*(1/‖x i-R3‖*ψ x^2))) (by fun_prop) (reg.weight.mul_rapid (h.pow 2).rapid).integrable fun x => by
      --> x : Config 8
      --> ⊢ (fun x => nuclearRepulsion nuclei * ψ x ^ 2 - ∑ i, (2 * (1 / ‖x i - R1‖ * ψ x ^ 2) + 4 * (1 / ‖x i - R2‖ * ψ x ^ 2) + 4 * (1 / ‖x i - R3‖ * ψ x ^ 2))) x ≤ Mol.potential x * ψ x ^ 2
      have : 0 ≤ (∑ i, ∑ j ∈ Iio i, 1/‖x i-x j‖)*ψ x^2 := by positivity
      simp only [molecule, pot, ← mul_assoc, ← add_mul, ← sum_mul]; /-> ⊢ nuclearRepulsion nuclei * ψ x ^ 2 - (∑ i, (2 * (1 / ‖x i - R1‖) + 4 * (1 / ‖x i - R2‖) + 4 * (1 / ‖x i - R3‖))) * ψ x ^ 2 ≤ (∑ i, ∑ j < i, 1 / ‖x i - x j‖ - ∑ i, (2 * (1 / ‖x i - R1‖) + 4 * (1 / ‖x i - R2‖) + 4 * (1 / ‖x i - R3‖)) + nuclearRepulsion nuclei) * ψ x ^ 2 -/ linarith
    --> m : ∫ (x : Config 8), nuclearRepulsion nuclei * ψ x ^ 2 - ∑ i, (2 * (1 / ‖x i - R1‖ * ψ x ^ 2) + 4 * (1 / ‖x i - R2‖ * ψ x ^ 2) + 4 * (1 / ‖x i - R3‖ * ψ x ^ 2)) ≤ ∫ (x : Config 8), Mol.potential x * ψ x ^ 2
    have e (c i) := S.m (fun y => 1/‖y-c‖) i
    --> e : ∀ (c : Space) (i : Fin 8), ∫ (x : Config 8), 1 / ‖x i - c‖ * ψ x ^ 2 = ∫ (x : Config 8), 1 / ‖x 0 - c‖ * ψ x ^ 2
    simp (disch := fun_prop) only [integral_sub, integral_finsetSum, integral_add, integral_const_mul, n] at m
    --> m : nuclearRepulsion nuclei * 1 - ∑ x, (((2 * ∫ (a : Config 8), 1 / ‖a x - R1‖ * ψ a ^ 2) + 4 * ∫ (a : Config 8), 1 / ‖a x - R2‖ * ψ a ^ 2) + 4 * ∫ (a : Config 8), 1 / ‖a x - R3‖ * ψ a ^ 2) ≤ …
    have m2 := sum_le_sum (s := univ) fun i _ => add_le_add (add_le_add (mul_le_mul_of_nonneg_left ((e R1 i).trans_le (H _)) zero_le_two) (mul_le_mul_of_nonneg_left ((e R2 i).trans_le (H _)) zero_le_four)) (mul_le_mul_of_nonneg_left ((e R3 i).trans_le (H _)) zero_le_four)
    --> m2 : ∑ i, (((2 * ∫ (x : Config 8), 1 / ‖x i - R1‖ * ψ x ^ 2) + 4 * ∫ (x : Config 8), 1 / ‖x i - R2‖ * ψ x ^ 2) + 4 * ∫ (x : Config 8), 1 / ‖x i - R3‖ * ψ x ^ 2) ≤ ∑ i, (2 * a + 4 * a + 4 * a)
    simp only [hp, show ∀ i, Mol.mass i = 1 from fun _ => rfl, sum_const, card_univ, Fintype.card_fin, nsmul_eq_mul, Nat.cast_ofNat] at E m2
    --> E : 8 * (p ^ 2 / (2 * 1)) + ∫ (x : Fin 8 → Space), Mol.potential x * ψ x ^ 2 ≤ nuclearRepulsion nuclei - 38
    --> m2 : … ≤ 8 * (2 * a + 4 * a + 4 * a)
    linarith
  have p2 : p^2 ≤ 20^2 := by
    linarith [en (p^2/40+10) fun c => by have := coulomb_nucleus_le h 0 c 20; rw [n, hp] at this; /-> c : Space;  this : 2 * 20 * ∫ (x : Config 8), 1 / ‖x 0 - c‖ * ψ x ^ 2 ≤ p ^ 2 + 20 ^ 2 * 1  ⊢ ∫ (x : Config 8), 1 / ‖x 0 - c‖ * ψ x ^ 2 ≤ p ^ 2 / 40 + 10 -/ linarith]
  have hd (c) := hardy_nucleus h 0 c
  --> hd : ∀ (c : Space), ∫ (x : Config 8), 1 / ‖x 0 - c‖ ^ 2 * ψ x ^ 2 ≤ 4 * ∫ (x : Config 8), gradSqOf 0 ψ x
  simp only [hp] at hd
  --> hd : ∀ (c : Space), ∫ (x : Config 8), 1 / ‖x 0 - c‖ ^ 2 * ψ x ^ 2 ≤ 4 * p ^ 2
  have en2 (s b : ℝ) (hs : 0 < s) (H : ∀ c, M ψ (s^2) c ≤ b) : p^2*(4*s-1.76)+38*s ≤ s^2*(28.8+920*b) := by
    have := en (0.0055/s*(4*p^2)+0.36*s*1+46*s*(b/4)) fun c => by
      --> c : Space
      --> ⊢ ∫ (x : Config 8), 1 / ‖x 0 - c‖ * ψ x ^ 2 ≤ 55e-4 / s * (4 * p ^ 2) + 0.36 * s * 1 + 46 * s * (b / 4)
      have i1 := ga_int h (s^2) c 0
      --> i1 : Integrable (fun x => ga (s ^ 2) c (x 0) * ψ x ^ 2) volume
      have i2 : Integrable fun x : Config 8 => 1/‖x 0-c‖^2*ψ x^2 := by fun_prop
      have i3 := (h.pow 2).integrable
      --> i3 : Integrable (fun x => ψ x ^ 2) volume
      refine (integral_mono (by fun_prop) (((i2.const_mul (0.0055/s)).fun_add (i3.const_mul (0.36*s))).fun_add (i1.const_mul (46*s))) fun x => ?_).trans ?_
      --> x : Config 8
      --> ⊢ 1 / ‖x 0 - c‖ * ψ x ^ 2 ≤ 55e-4 / s * (1 / ‖x 0 - c‖ ^ 2 * ψ x ^ 2) + 0.36 * s * ψ x ^ 2 + 46 * s * (ga (s ^ 2) c (x 0) * ψ x ^ 2)
      · have := mul_le_mul_of_nonneg_right (pt (y := s*‖x 0-c‖) (by positivity)) (mul_nonneg hs.le (sq_nonneg (ψ x)))
        --> this : 1 / (s * ‖x 0 - c‖) * (s * ψ x ^ 2) ≤ (55e-4 * (1 / (s * ‖x 0 - c‖)) ^ 2 + 0.36 + 46 * rexp (-(s * ‖x 0 - c‖) ^ 2)) * (s * ψ x ^ 2)
        simp only [one_div, mul_inv, mul_pow, ga, neg_mul, ← inv_pow] at this ⊢
        --> this : s⁻¹ * ‖x 0 - c‖⁻¹ * (s * ψ x ^ 2) ≤ (55e-4 * (s⁻¹ ^ 2 * ‖x 0 - c‖⁻¹ ^ 2) + 0.36 + 46 * rexp (-(s ^ 2 * ‖x 0 - c‖ ^ 2))) * (s * ψ x ^ 2)
        --> ⊢ ‖x 0 - c‖⁻¹ * ψ x ^ 2 ≤ 55e-4 / s * (‖x 0 - c‖⁻¹ ^ 2 * ψ x ^ 2) + 0.36 * s * ψ x ^ 2 + 46 * s * (rexp (-(s ^ 2 * ‖x 0 - c‖ ^ 2)) * ψ x ^ 2)
        generalize ‖x 0-c‖⁻¹ = r at *
        --> r : ℝ;  this : s⁻¹ * r * (s * ψ x ^ 2) ≤ (55e-4 * (s⁻¹ ^ 2 * r ^ 2) + 0.36 + …) * (s * ψ x ^ 2)
        --> ⊢ r * ψ x ^ 2 ≤ 55e-4 / s * (r ^ 2 * ψ x ^ 2) + 0.36 * s * ψ x ^ 2 + …
        refine le_of_eq_of_le ?_ (this.trans_eq ?_) <;> field_simp
      --> ⊢ ∫ (x : Config 8), 55e-4 / s * (1 / ‖x 0 - c‖ ^ 2 * ψ x ^ 2) + 0.36 * s * ψ x ^ 2 + 46 * s * (ga (s ^ 2) c (x 0) * ψ x ^ 2) ≤ …
      · rw [integral_add ((i2.const_mul _).fun_add (i3.const_mul _)) (i1.const_mul _), integral_add (i2.const_mul _) (i3.const_mul _)]
        --> ⊢ ((∫ (a : Config 8), 55e-4 / s * (1 / ‖a 0 - c‖ ^ 2 * ψ a ^ 2)) + ∫ (a : Config 8), 0.36 * s * ψ a ^ 2) + ∫ (a : Config 8), 46 * s * (ga (s ^ 2) c (a 0) * ψ a ^ 2) ≤ …
        simp only [integral_const_mul, n]
        --> ⊢ (55e-4 / s * ∫ (a : Config 8), 1 / ‖a 0 - c‖ ^ 2 * ψ a ^ 2) + 0.36 * s * 1 + 46 * s * ∫ (a : Config 8), ga (s ^ 2) c (a 0) * ψ a ^ 2 ≤ …
        gcongr
        --> ⊢ ∫ (a : Config 8), 1 / ‖a 0 - c‖ ^ 2 * ψ a ^ 2 ≤ 4 * p ^ 2
        · exact hd c
        --> ⊢ ∫ (a : Config 8), ga (s ^ 2) c (a 0) * ψ a ^ 2 ≤ b / 4
        · have := H c; unfold M at this; /-> this : 4 * ∫ (x : Config 8), ga (s ^ 2) c (x 0) * ψ x ^ 2 ≤ b -/ linarith
    --> this : 4 * p ^ 2 + 38 ≤ 80 * (55e-4 / s * (4 * p ^ 2) + 0.36 * s * 1 + 46 * s * (b / 4))
    linear_combination s*this + 1.76*p^2*mul_inv_cancel₀ hs.ne'
  refine ⟨le_of_sq_le_sq p2 (by norm_num), ?_⟩
  --> ⊢ ∃ u c, 0.45 ≤ u ∧ u ≤ 240 ∧ p ≤ 11.4 * u ∧ 237e-4 + M ψ (u ^ 2) c ^ 2 ≤ M ψ (2 * u ^ 2) c
  by_contra! no
  --> no : ∀ (u : ℝ) (c : Space), 0.45 ≤ u → u ≤ 240 → p ≤ 11.4 * u → M ψ (2 * u ^ 2) c < 237e-4 + M ψ (u ^ 2) c ^ 2
  --> ⊢ False
  have step (t : ℝ) (t0 : 0.4225 ≤ t) (t1 : t ≤ 115000) (H : ∀ c, M ψ t c ≤ 0.0906) : ∀ c, M ψ t c ≤ 0.032 := by
    obtain ⟨u, u0, e⟩ : ∃ u, 0 < u ∧ 2*u^2 = t := ⟨√(t/2), by positivity, by rw [sq_sqrt (by positivity)]; /-> ⊢ 2 * (t / 2) = t -/ ring⟩
    have pu : p ≤ 11.4*u := by
      obtain ⟨s, s0, rfl⟩ : ∃ s, 0 < s ∧ s^2 = t := ⟨√t, by positivity, sq_sqrt (by positivity)⟩
      have s1 : 0.65 ≤ s := le_of_sq_le_sq (by linarith) s0.le
      have := en2 s _ s0 H
      --> this : p ^ 2 * (4 * s - 1.76) + 38 * s ≤ s ^ 2 * (28.8 + 920 * 906e-4)
      have : p^2 ≤ 64.9*s^2 := le_of_mul_le_mul_right (a := 4*s-1.76) (by nlinarith [mul_nonneg s0.le (sq_nonneg (s-0.65))]) (by linarith)
      exact le_of_sq_le_sq (by linarith) (by positivity)
    have N1 (c) : M ψ t c ≤ ⨆ c, M ψ t c := le_ciSup ⟨_, Set.forall_mem_range.2 H⟩ c
    have N2 := ciSup_le H
    --> N2 : iSup (M ψ t) ≤ 906e-4
    have N3 : ⨆ c, M ψ t c ≤ 0.0237+(2.83*⨆ c, M ψ t c)^2 := ciSup_le fun c => by
      --> c : Space  ⊢ M ψ t c ≤ 237e-4 + (2.83 * ⨆ c, M ψ t c) ^ 2
      subst e
      --> t0 : 0.4225 ≤ 2 * u ^ 2;  t1 : 2 * u ^ 2 ≤ 115000;  H : ∀ (c : Space), M ψ (2 * u ^ 2) c ≤ 906e-4
      --> N1 : ∀ (c : Space), M ψ (2 * u ^ 2) c ≤ ⨆ c, M ψ (2 * u ^ 2) c;  N2 : iSup (M ψ (2 * u ^ 2)) ≤ 906e-4
      --> ⊢ M ψ (2 * u ^ 2) c ≤ 237e-4 + (2.83 * ⨆ c, M ψ (2 * u ^ 2) c) ^ 2
      refine (no u c (le_of_sq_le_sq (by linarith) u0.le) (le_of_sq_le_sq (by linarith) (by norm_num)) pu).le.trans ?_
      --> ⊢ 237e-4 + M ψ (u ^ 2) c ^ 2 ≤ 237e-4 + (2.83 * ⨆ c, M ψ (2 * u ^ 2) c) ^ 2
      gcongr
      --> ⊢ 0 ≤ M ψ (u ^ 2) c
      exacts [M_pos .., conv h (by positivity) N1 c]
    exact fun c => (N1 c).trans (by by_contra! q; /-> c : Space;  q : 32e-3 < ⨆ c, M ψ t c  ⊢ False -/ nlinarith [mul_nonneg (sub_nonneg.2 q.le) (sub_nonneg.2 N2)])
  have ind (k : ℕ) (hk : k ≤ 18) : ∀ c, M ψ (0.4225*2^k) c ≤ 0.032 := by
    induction hk using Nat.decreasingInduction with
    | self =>
      --> ⊢ ∀ (c : Space), M ψ (0.4225 * 2 ^ 18) c ≤ 32e-3
      refine step _ (by norm_num) (by norm_num) fun c => ?_
      --> c : Space  ⊢ M ψ (0.4225 * 2 ^ 18) c ≤ 906e-4
      have := integral_mono_ae (g := fun x : Config 8 => 1/‖x 0-c‖^2*ψ x^2) ((ga_int h (0.4225*2^18) c 0).const_mul (0.4225*2^18)) (by fun_prop) ((ae_particle (volume.ae_ne c) 0).mono fun x hx => by
        --> x : Config 8;  hx : x 0 ≠ c
        --> ⊢ (fun x => 0.4225 * 2 ^ 18 * (ga (0.4225 * 2 ^ 18) c (x 0) * ψ x ^ 2)) x ≤ (fun x => 1 / ‖x 0 - c‖ ^ 2 * ψ x ^ 2) x
        dsimp only; rw [← mul_assoc]; refine mul_le_mul_of_nonneg_right ?_ (sq_nonneg _)
        --> ⊢ 0.4225 * 2 ^ 18 * ga (0.4225 * 2 ^ 18) c (x 0) ≤ 1 / ‖x 0 - c‖ ^ 2
        rw [le_div_iff₀ (pow_pos (norm_sub_pos_iff.2 hx) 2), mul_right_comm, ga, neg_mul]
        --> ⊢ 0.4225 * 2 ^ 18 * ‖x 0 - c‖ ^ 2 * rexp (-(0.4225 * 2 ^ 18 * ‖x 0 - c‖ ^ 2)) ≤ 1
        exact (mul_exp_neg_le_exp_neg_one _).trans (by simp))
      --> this : ∫ (x : Config 8), 0.4225 * 2 ^ 18 * (ga (0.4225 * 2 ^ 18) c (x 0) * ψ x ^ 2) ≤ ∫ (x : Config 8), 1 / ‖x 0 - c‖ ^ 2 * ψ x ^ 2
      rw [integral_const_mul] at this; unfold M; /-> this : 0.4225 * 2 ^ 18 * ∫ (a : Config 8), ga (0.4225 * 2 ^ 18) c (a 0) * ψ a ^ 2 ≤ …  ⊢ 4 * ∫ (x : Config 8), ga (0.4225 * 2 ^ 18) c (x 0) * ψ x ^ 2 ≤ 906e-4 -/ linarith [hd c]
    | of_succ k hk ih =>
      --> hk : k < 18;  ih : ∀ (c : Space), M ψ (0.4225 * 2 ^ (k + 1)) c ≤ 32e-3
      have : (1:ℝ) ≤ 2^k := one_le_pow₀ one_le_two
      have : (2:ℝ)^k ≤ 2^18 := pow_le_pow_right₀ one_le_two hk.le
      exact step _ (by linarith) (by linarith) fun c => (conv h (b := 0.032) (by positivity) (fun c => by convert ih c using 2; ring) c).trans (by norm_num)
  linarith [en2 0.65 0.032 (by norm_num) fun c => by convert ind 0 (by simp) c using 2; norm_num, sq_nonneg p]

end Sol
end
end

-- Module Main
theorem Facts.Up (h : _root_.Facts) : Up.Facts :=
  ⟨h.1, h.2.1, h.2.2.1, trivial⟩
section
noncomputable section
namespace Sol
open QM Finset Filter Topology Real

def ix : Fin 4 ⊕ Fin 4 ≃ Fin 8 := finSumFinEquiv (m := 4) (n := 4)
def spl : Config 8 ≃L[ℝ] Y := LinearEquiv.toContinuousLinearEquiv
  { toFun x := (fun i => x (ix (.inl i)), fun i => x (ix (.inr i))), invFun z := fun i => Sum.elim z.1 z.2 (ix.symm i), map_add' _ _ := rfl, map_smul' _ _ := rfl, left_inv x := by funext i; obtain ⟨i | i, rfl⟩ := ix.surjective i <;> simp, right_inv _ := by simp }
lemma spl_ap (x) : spl x = (fun i => x (ix (.inl i)), fun i => x (ix (.inr i))) := rfl
abbrev cat := spl.symm
@[simp] lemma cat_ap (z a) : cat z (ix a) = Sum.elim z.1 z.2 a := congrArg (Sum.elim z.1 z.2) (ix.symm_apply_apply a)
lemma spl_mp : MeasurePreserving spl :=
  (volume_measurePreserving_sumPiEquivProdPi fun _ : Fin 4 ⊕ Fin 4 => Space).comp (volume_measurePreserving_piCongrLeft (fun _ : Fin 8 => Space) ix).symm
lemma cat_mp : MeasurePreserving cat := MeasurePreserving.symm spl.toHomeomorph.toMeasurableEquiv spl_mp
lemma icat (f : Config 8 → ℝ) : ∫ z, f (cat z) = ∫ x, f x := cat_mp.integral_comp cat.toHomeomorph.measurableEmbedding f
lemma ext8 {x y : Config 8} (h : ∀ a, x (ix a) = y (ix a)) : x = y := funext (ix.surjective.forall.2 h)
lemma cat_ev (a : Ix) : cat (ev a) = unitOf (ix a.1) a.2 := ext8 fun b => by
  --> ⊢ cat (ev a) (ix b) = unitOf (ix a.1) a.2 (ix b)
  rcases a with ⟨i | i, k⟩ <;> rcases b with j | j <;> simp [ev, unitOf, Pi.single_apply]
@[simp] lemma ixl : ∀ i, (ix (.inl i)).val < 4 := by decide
@[simp] lemma ixr : ∀ i, ¬ (ix (.inr i)).val < 4 := by decide
lemma swl (i j : Fin 4) (x y : X) : cat (x ∘ Equiv.swap i j, y) = cat (x,y) ∘ Equiv.swap (ix (.inl i)) (ix (.inl j)) := ext8 fun b => by
  --> ⊢ cat (x ∘ ⇑(Equiv.swap i j), y) (ix b) = (cat (x, y) ∘ ⇑(Equiv.swap (ix (Sum.inl i)) (ix (Sum.inl j)))) (ix b)
  rw [Function.comp_apply, ix.injective.swap_apply, cat_ap, cat_ap]
  --> ⊢ Sum.elim (x ∘ ⇑(Equiv.swap i j), y).1 (x ∘ ⇑(Equiv.swap i j), y).2 b = Sum.elim (x, y).1 (x, y).2 ((Equiv.swap (Sum.inl i) (Sum.inl j)) b)
  rcases b with b | b
  --> b : Fin 4
  --> ⊢ Sum.elim (x ∘ ⇑(Equiv.swap i j), y).1 (x ∘ ⇑(Equiv.swap i j), y).2 (Sum.inl b) = Sum.elim (x, y).1 (x, y).2 (… (Sum.inl b))
  · rw [Sum.inl_injective.swap_apply]; /-> ⊢ … = Sum.elim (x, y).1 (x, y).2 (Sum.inl ((Equiv.swap i j) b)) -/ rfl
  --> b : Fin 4
  --> ⊢ Sum.elim (x ∘ ⇑(Equiv.swap i j), y).1 (x ∘ ⇑(Equiv.swap i j), y).2 (Sum.inr b) = Sum.elim (x, y).1 (x, y).2 (… (Sum.inr b))
  · simp [Equiv.swap_apply_def]
lemma swr (i j : Fin 4) (x y : X) : cat (x, y ∘ Equiv.swap i j) = cat (x,y) ∘ Equiv.swap (ix (.inr i)) (ix (.inr j)) := ext8 fun b => by
  --> ⊢ cat (x, y ∘ ⇑(Equiv.swap i j)) (ix b) = (cat (x, y) ∘ ⇑(Equiv.swap (ix (Sum.inr i)) (ix (Sum.inr j)))) (ix b)
  rw [Function.comp_apply, ix.injective.swap_apply, cat_ap, cat_ap]
  --> ⊢ Sum.elim (x, y ∘ ⇑(Equiv.swap i j)).1 (x, y ∘ ⇑(Equiv.swap i j)).2 b = Sum.elim (x, y).1 (x, y).2 ((Equiv.swap (Sum.inr i) (Sum.inr j)) b)
  rcases b with b | b
  --> b : Fin 4
  --> ⊢ Sum.elim (x, y ∘ ⇑(Equiv.swap i j)).1 (x, y ∘ ⇑(Equiv.swap i j)).2 (Sum.inl b) = Sum.elim (x, y).1 (x, y).2 (… (Sum.inl b))
  · simp [Equiv.swap_apply_def]
  --> b : Fin 4
  --> ⊢ Sum.elim (x, y ∘ ⇑(Equiv.swap i j)).1 (x, y ∘ ⇑(Equiv.swap i j)).2 (Sum.inr b) = Sum.elim (x, y).1 (x, y).2 (… (Sum.inr b))
  · rw [Sum.inr_injective.swap_apply]; /-> ⊢ … = Sum.elim (x, y).1 (x, y).2 (Sum.inr ((Equiv.swap i j) b)) -/ rfl
variable {ψ χ : Config 8 → ℝ} {p : ℝ}
lemma anti_iff : Pauli 4 ψ ↔ Anti fun z => ψ (cat z) := by
  constructor
  --> ⊢ Pauli 4 ψ → Anti fun z => ψ (cat z)
  · intro h i j e x y
    --> h : Pauli 4 ψ;  i j : Fin 4;  e : i ≠ j;  x y : X
    --> ⊢ (fun z => ψ (cat z)) (x ∘ ⇑(Equiv.swap i j), y) = -(fun z => ψ (cat z)) (x, y) ∧ (fun z => ψ (cat z)) (x, y ∘ ⇑(Equiv.swap i j)) = -(fun z => ψ (cat z)) (x, y)
    simp only [swl, swr]
    --> ⊢ ψ (cat (x, y) ∘ ⇑(Equiv.swap (ix (Sum.inl i)) (ix (Sum.inl j)))) = -ψ (cat (x, y)) ∧ ψ (cat (x, y) ∘ ⇑(Equiv.swap (ix (Sum.inr i)) (ix (Sum.inr j)))) = -ψ (cat (x, y))
    exact ⟨h _ _ (by simpa) (by simp only [ixl]) _, h _ _ (by simpa) (by simp only [ixr]) _⟩
  --> ⊢ (Anti fun z => ψ (cat z)) → Pauli 4 ψ
  · intro h i j e s x
    --> h : Anti fun z => ψ (cat z);  i j : Fin 8;  e : i ≠ j;  s : ↑i < 4 ↔ ↑j < 4;  x : Fin 8 → Space
    --> ⊢ ψ (x ∘ ⇑(Equiv.swap i j)) = -ψ x
    obtain ⟨⟨x,y⟩, rfl⟩ := cat.surjective x
    --> x y : X  ⊢ ψ (cat (x, y) ∘ ⇑(Equiv.swap i j)) = -ψ (cat (x, y))
    obtain ⟨i | i, rfl⟩ := ix.surjective i <;> obtain ⟨j | j, rfl⟩ := ix.surjective j <;> simp only [ixl, ixr, iff_false, iff_true, not_true] at s
    --> i j : Fin 4;  e : ix (Sum.inl i) ≠ ix (Sum.inl j);  s : True
    --> ⊢ ψ (cat (x, y) ∘ ⇑(Equiv.swap (ix (Sum.inl i)) (ix (Sum.inl j)))) = -ψ (cat (x, y))
    · rw [← swl]; /-> ⊢ ψ (cat (x ∘ ⇑(Equiv.swap i j), y)) = -ψ (cat (x, y)) -/ exact (h i j (by simpa using e) x y).1
    --> i j : Fin 4;  e : ix (Sum.inr i) ≠ ix (Sum.inr j);  s : True
    --> ⊢ ψ (cat (x, y) ∘ ⇑(Equiv.swap (ix (Sum.inr i)) (ix (Sum.inr j)))) = -ψ (cat (x, y))
    · rw [← swr]; /-> ⊢ ψ (cat (x, y ∘ ⇑(Equiv.swap i j))) = -ψ (cat (x, y)) -/ exact (h i j (by simpa using e) x y).2
def fl : Equiv.Perm (Fin 8) := ix.permCongr (Equiv.sumComm _ _)
lemma fl_cat (x y : X) : cat (x,y) ∘ fl = cat (y,x) := ext8 fun b => by rcases b with b | b <;> simp [fl]
lemma flfl (x : Config 8) : (x ∘ fl) ∘ fl = x := by
  obtain ⟨⟨x,y⟩, rfl⟩ := cat.surjective x; /-> x y : X  ⊢ (cat (x, y) ∘ ⇑fl) ∘ ⇑fl = cat (x, y) -/ simp only [fl_cat]
lemma W_sym (x y : X) : W (y,x) = W (x,y) := by unfold W; rw [sum_comm]; congr! 3; /-> x✝¹ : Fin 4;  a✝¹ : x✝¹ ∈ univ;  x✝ : Fin 4;  a✝ : x✝ ∈ univ  ⊢ ‖(y, x).1 x✝ - (y, x).2 x✝¹‖ = ‖(x, y).1 x✝¹ - (x, y).2 x✝‖ -/ exact norm_sub_rev _ _
lemma pot_cat (z : Y) : Mol.potential (cat z) = coulomb nuclei z.1 + coulomb nuclei z.2 + W z + nuclearRepulsion nuclei := by
  have e {n} (i : Fin n) (f : Fin n → ℝ) : ∑ j ∈ Iio i, f j = ∑ j, if j < i then f j else 0 := by rw [← sum_filter]; congr 1; ext; /-> ⊢ a✝ ∈ Iio i ↔ a✝ ∈ {a | a < i} -/ simp
  have o : ∀ i j, (ix (.inl i) < ix (.inl j) ↔ i < j) ∧ (ix (.inr i) < ix (.inr j) ↔ i < j) ∧ ix (.inl i) < ix (.inr j) ∧ ¬ ix (.inr i) < ix (.inl j) := by decide
  rw [W_sym z.2 z.1]
  --> ⊢ Mol.potential (cat z) = coulomb nuclei z.1 + coulomb nuclei z.2 + W (z.2, z.1) + nuclearRepulsion nuclei
  simp only [molecule, coulomb, e, ← ix.sum_comp, Fintype.sum_sum_type, cat_ap, Sum.elim_inl, Sum.elim_inr, o, if_true, if_false, sum_const_zero, sum_sub_distrib, sum_add_distrib, W]; ring

def qq (f g : Config 8 → ℝ) := form Mol f g - Mol.groundEnergy * ∫ x, f x*g x
def PT (f : Config 8 → ℝ) := Test f ∧ Pauli 4 f
lemma qq_self (f) : qq f f = Mol.energy f - Mol.groundEnergy * ∫ x, f x^2 := by simp only [qq, form_self, sq]
lemma qq_pos (h : PT ψ) : 0 ≤ qq ψ ψ := by rw [qq_self, sub_nonneg]; /-> ⊢ Mol.groundEnergy * ∫ (x : Config 8), ψ x ^ 2 ≤ Mol.energy ψ -/ exact reg.le_groundEnergy_iff.1 le_rfl ψ h.1 h.2
lemma PT.lin (h : PT ψ) (k : PT χ) (a b : ℝ) : PT fun x => a*ψ x+b*χ x :=
  ⟨(h.1.const_mul a).add (k.1.const_mul b), fun i j e s x => by simp only [h.2 i j e s, k.2 i j e s]; /-> ⊢ a * -ψ x + b * -χ x = -(a * ψ x + b * χ x) -/ ring⟩
lemma n_lin (h : Test ψ) (k : Test χ) (a b : ℝ) : ∫ x, (a*ψ x+b*χ x)^2 = a^2*(∫ x, ψ x^2)+2*a*b*(∫ x, ψ x*χ x)+b^2*∫ x, χ x^2 := by
  simp only [show ∀ x y : ℝ, (a*x+b*y)^2 = a^2*x^2+2*a*b*(x*y)+b^2*y^2 by intros; /-> ⊢ (a * x✝ + b * y✝) ^ 2 = a ^ 2 * x✝ ^ 2 + 2 * a * b * (x✝ * y✝) + b ^ 2 * y✝ ^ 2 -/ ring]
  --> ⊢ ∫ (x : Config 8), a ^ 2 * ψ x ^ 2 + 2 * a * b * (ψ x * χ x) + b ^ 2 * χ x ^ 2 = …
  simp (disch := fun_prop) only [integral_add, integral_const_mul]
lemma qq_lin (h : Test ψ) (k : Test χ) (a b : ℝ) : qq (fun x => a*ψ x+b*χ x) (fun x => a*ψ x+b*χ x) = a^2*qq ψ ψ+2*a*b*qq ψ χ+b^2*qq χ χ := by
  have t : ∀ i ∈ univ, Trial (![ψ,χ] i) := by simp [Fin.forall_fin_two, h.trial, k.trial]
  have := form_sum_sum reg.weight univ univ ![a,b] ![a,b] t t
  --> this : (form Mol (fun x => ∑ i, ![a, b] i * ![ψ, χ] i x) fun x => ∑ j, ![a, b] j * ![ψ, χ] j x) = ∑ i, ∑ j, ![a, b] i * form Mol (![ψ, χ] i) (![ψ, χ] j) * ![a, b] j
  simp only [Fin.sum_univ_two, Matrix.cons_val_zero, Matrix.cons_val_one] at this
  --> this : (form Mol (fun x => a * ψ x + b * χ x) fun x => a * ψ x + b * χ x) = a * form Mol ψ ψ * a + a * form Mol ψ χ * b + (b * form Mol χ ψ * a + b * form Mol χ χ * b)
  simp only [qq, this, ← sq, n_lin h k, show form Mol χ ψ = form Mol ψ χ from form_comm ..]; ring

lemma sym_state {e : ℝ} (he : 0 < e) : ∃ ψ, Mol.IsState ψ ∧ Exchanges fl ψ ∧ Mol.energy ψ ≤ Mol.groundEnergy + e := by
  have := reg.neBot
  --> this : (nearGround Mol).NeBot
  obtain ⟨f, hf, E⟩ := (nearGround_state (lt_add_of_pos_right Mol.groundEnergy he)).exists
  --> f : (Fin 8 → Space) → ℝ;  hf : Mol.IsState f;  E : Mol.energy f < Mol.groundEnergy + e
  have h : PT f := ⟨⟨hf.1, hf.2.1⟩, hf.2.2.1⟩
  have k : PT fun x => f (x ∘ fl) := ⟨h.1.comp (.perm fl) (contDiff_pi.2 fun i => contDiff_apply ℝ Space (fl i)), anti_iff.2 fun i j e x y => by
    --> he : 0 < e✝;  E : Mol.energy f < Mol.groundEnergy + e✝;  i j : Fin 4;  e : i ≠ j;  x y : X
    --> ⊢ (fun z => f (cat z ∘ ⇑fl)) (x ∘ ⇑(Equiv.swap i j), y) = -(fun z => f (cat z ∘ ⇑fl)) (x, y) ∧ (fun z => f (cat z ∘ ⇑fl)) (x, y ∘ ⇑(Equiv.swap i j)) = -(fun z => f (cat z ∘ ⇑fl)) (x, y)
    simp only [fl_cat]; /-> ⊢ f (cat (y, x ∘ ⇑(Equiv.swap i j))) = -f (cat (y, x)) ∧ f (cat (y ∘ ⇑(Equiv.swap i j), x)) = -f (cat (y, x)) -/ exact (anti_iff.1 h.2 i j e y x).symm⟩
  have n := integral_relabel fl fun x => f x^2
  --> n : ∫ (x : Config 8), f (x ∘ ⇑fl) ^ 2 = ∫ (x : Config 8), f x ^ 2
  have en : Mol.energy (fun x => f (x ∘ fl)) = Mol.energy f := by
    refine Eq.trans ?_ (integral_relabel fl _)
    --> ⊢ (Mol.energy fun x => f (x ∘ ⇑fl)) = ∫ (x : Config 8), kinetic Mol.mass f (x ∘ ⇑fl) + Mol.potential (x ∘ ⇑fl) * f (x ∘ ⇑fl) ^ 2
    unfold Particles.energy; congr 1; ext x; congr 1
    --> x : Fin 8 → Space  ⊢ kinetic Mol.mass (fun x => f (x ∘ ⇑fl)) x = kinetic Mol.mass f (x ∘ ⇑fl)
    · simp only [kinetic_eq]; rw [← Equiv.sum_comp fl]; /-> ⊢ ∑ i, gradSqOf (fl i) (fun x => f (x ∘ ⇑fl)) x / (2 * Mol.mass (fl i)) = ∑ i, gradSqOf i f (x ∘ ⇑fl) / (2 * Mol.mass i) -/ simp only [gradSqOf, pd_relabel, molecule]
    --> x : Fin 8 → Space
    --> ⊢ Mol.potential x * (fun x => f (x ∘ ⇑fl)) x ^ 2 = Mol.potential (x ∘ ⇑fl) * f (x ∘ ⇑fl) ^ 2
    · obtain ⟨⟨x,y⟩, rfl⟩ := cat.surjective x; simp only [fl_cat, pot_cat, W_sym x y]; /-> x y : X  ⊢ (coulomb nuclei x + coulomb nuclei y + W (x, y) + nuclearRepulsion nuclei) * f (cat (y, x)) ^ 2 = (coulomb nuclei y + coulomb nuclei x + W (x, y) + nuclearRepulsion nuclei) * f (cat (y, x)) ^ 2 -/ ring
  obtain ⟨g, hg, x, l⟩ : ∃ g, PT g ∧ Exchanges fl g ∧ qq g g < e*∫ x, g x^2 := by
    by_contra! no
    --> no : ∀ (g : Config 8 → ℝ), PT g → Exchanges fl g → e * ∫ (x : Config 8), g x ^ 2 ≤ qq g g  ⊢ False
    have a := no _ (h.lin k 1 1) (.inl fun x => by simp only [flfl]; /-> x : Fin 8 → Space  ⊢ 1 * f (x ∘ ⇑fl) + 1 * f x = 1 * f x + 1 * f (x ∘ ⇑fl) -/ ring)
    --> a : e * ∫ (x : Config 8), (1 * f x + 1 * f (x ∘ ⇑fl)) ^ 2 ≤ qq (fun x => 1 * f x + 1 * f (x ∘ ⇑fl)) fun x => 1 * f x + 1 * f (x ∘ ⇑fl)
    have b := no _ (h.lin k 1 (-1)) (.inr fun x => by simp only [flfl]; /-> x : Fin 8 → Space  ⊢ 1 * f (x ∘ ⇑fl) + -1 * f x = -(1 * f x + -1 * f (x ∘ ⇑fl)) -/ ring)
    --> b : e * ∫ (x : Config 8), (1 * f x + -1 * f (x ∘ ⇑fl)) ^ 2 ≤ qq (fun x => 1 * f x + -1 * f (x ∘ ⇑fl)) fun x => 1 * f x + -1 * f (x ∘ ⇑fl)
    rw [qq_lin h.1 k.1, n_lin h.1 k.1, qq_self, qq_self, en, n, hf.2.2.2] at a b
    --> a : e * ((1 ^ 2 * 1 + 2 * 1 * 1 * ∫ (x : Config 8), f x * f (x ∘ ⇑fl)) + 1 ^ 2 * 1) ≤ (1 ^ 2 * (Mol.energy f - Mol.groundEnergy * 1) + 2 * 1 * 1 * qq f fun x => f (x ∘ ⇑fl)) + 1 ^ 2 * (Mol.energy f - Mol.groundEnergy * 1)
    --> b : e * ((1 ^ 2 * 1 + 2 * 1 * -1 * ∫ (x : Config 8), f x * f (x ∘ ⇑fl)) + (-1) ^ 2 * 1) ≤ (1 ^ 2 * (Mol.energy f - Mol.groundEnergy * 1) + 2 * 1 * -1 * qq f fun x => f (x ∘ ⇑fl)) + (-1) ^ 2 * (Mol.energy f - Mol.groundEnergy * 1)
    linarith
  have g0 := pos_of_mul_pos_right ((qq_pos hg).trans_lt l) he.le
  --> g0 : 0 < ∫ (x : Config 8), g x ^ 2
  obtain ⟨a, a0, ha⟩ : ∃ a : ℝ, 0 < a ∧ a^2*∫ x, g x^2 = 1 := ⟨_, inv_pos.2 (sqrt_pos.2 g0), by rw [inv_pow, sq_sqrt g0.le, inv_mul_cancel₀ g0.ne']⟩
  have t := hg.lin hg a 0
  --> t : PT fun x => a * g x + 0 * g x
  have n : ∫ x, (a*g x+0*g x)^2 = 1 := by rw [n_lin hg.1 hg.1]; /-> ⊢ ((a ^ 2 * ∫ (x : Config 8), g x ^ 2) + 2 * a * 0 * ∫ (x : Config 8), g x * g x) + 0 ^ 2 * ∫ (x : Config 8), g x ^ 2 = 1 -/ linarith
  refine ⟨_, ⟨t.1.1, t.1.2, t.2, n⟩, x.imp (fun h x => by simp [h]) (fun h x => by simp [h]), ?_⟩
  --> ⊢ (Mol.energy fun x => a * g x + 0 * g x) ≤ Mol.groundEnergy + e
  have := qq_lin hg.1 hg.1 a 0
  --> this : (qq (fun x => a * g x + 0 * g x) fun x => a * g x + 0 * g x) = a ^ 2 * qq g g + 2 * a * 0 * qq g g + 0 ^ 2 * qq g g
  rw [qq_self, n] at this
  --> this : (Mol.energy fun x => a * g x + 0 * g x) - Mol.groundEnergy * 1 = …
  linear_combination this + a^2*l.le + e*ha

def VV (x : X) := coulomb nuclei x + (nuclearRepulsion nuclei - Mol.groundEnergy)/2
lemma stat {τ : ℝ} (hτ : 0 < τ) : ∃ e > 0, ∀ ψ, PT ψ → qq ψ ψ ≤ e → Stat VV (fun z => ψ (cat z)) τ := by
  have mi : Mild Mol.potential := by unfold Mol molecule; dsimp only; /-> ⊢ Mild fun x => coulomb nuclei x + nuclearRepulsion nuclei -/ fun_prop
  obtain ⟨C, hC⟩ := mi.small (1/2) (by norm_num)
  --> C : ℝ
  --> hC : ∀ (ψ : Config 8 → ℝ), Test ψ → ∫ (x : Config 8), |Mol.potential x| * ψ x ^ 2 ≤ (1 / 2 * ∑ i, ∫ (x : Config 8), gradSqOf i ψ x) + C * ∫ (x : Config 8), ψ x ^ 2
  obtain ⟨K, K1, K2⟩ : ∃ K, 1 ≤ K ∧ C - Mol.groundEnergy ≤ K := ⟨max _ _, le_max_left _ _, le_max_right _ _⟩
  obtain ⟨s, s0, rfl⟩ : ∃ s, 0 < s ∧ s*K = τ := ⟨τ/K, by positivity, by field_simp⟩
  --> ⊢ ∃ e > 0, ∀ (ψ : Config 8 → ℝ), PT ψ → qq ψ ψ ≤ e → Stat VV (fun z => ψ (cat z)) (s * K)
  refine ⟨4*s^2*K, by positivity, fun ψ h E f tf af c => ?_⟩
  --> ψ : Config 8 → ℝ;  h : PT ψ;  E : qq ψ ψ ≤ 4 * s ^ 2 * K;  f : Y → ℝ;  tf : Test f;  af : Anti f
  --> c : ℝ
  --> ⊢ c * ∫ (z : Y), ∑ a, pd (ev a) (fun z => ψ (cat z)) z * pd (ev a) f z / 2 + (VV z.1 + VV z.2 + W z) * ((fun z => ψ (cat z)) z * f z) ≤ s * K * (c ^ 2 + ∫ (z : Y), ∑ a, pd (ev a) f z ^ 2 + f z ^ 2)
  obtain ⟨χ, t, rfl⟩ : ∃ χ, Test χ ∧ (fun z => χ (cat z)) = f := ⟨_, tf.comp (.equiv spl) spl.contDiff, by simp⟩
  --> ⊢ c * ∫ (z : Y), ∑ a, pd (ev a) (fun z => ψ (cat z)) z * pd (ev a) (fun z => χ (cat z)) z / 2 + (VV z.1 + VV z.2 + W z) * ((fun z => ψ (cat z)) z * (fun z => χ (cat z)) z) ≤ s * K * (c ^ 2 + ∫ (z : Y), ∑ a, pd (ev a) (fun z => χ (cat z)) z ^ 2 + (fun z => χ (cat z)) z ^ 2)
  have tψ := h.1
  --> tψ : Test ψ
  have w := reg.weight
  --> w : Weight Mol.potential
  have P := qq_pos (h.lin ⟨t, anti_iff.2 af⟩ c (-2*s))
  --> P : 0 ≤ qq (fun x => c * ψ x + -2 * s * χ x) fun x => c * ψ x + -2 * s * χ x
  rw [qq_lin h.1 t] at P
  --> P : 0 ≤ c ^ 2 * qq ψ ψ + 2 * c * (-2 * s) * qq ψ χ + (-2 * s) ^ 2 * qq χ χ
  have b : qq χ χ ≤ K*∫ x, (∑ i, gradSqOf i χ x + χ x^2) := by
    have m := (integral_mono (w.mul_rapid (t.pow 2).rapid).integrable (by simpa only [abs_mul, abs_sq] using (w.mul_rapid (t.pow 2).rapid).integrable.abs) fun x => mul_le_mul_of_nonneg_right (le_abs_self _) (sq_nonneg _)).trans (hC χ t)
    --> m : ∫ (x : Fin 8 → Space), Mol.potential x * χ x ^ 2 ≤ (1 / 2 * ∑ i, ∫ (x : Config 8), gradSqOf i χ x) + C * ∫ (x : Config 8), χ x ^ 2
    rw [qq_self, energy_eq w t.trial]
    --> ⊢ (∑ i, (∫ (x : Config 8), gradSqOf i χ x) / (2 * Mol.mass i) + ∫ (x : Fin 8 → Space), Mol.potential x * χ x ^ 2) - Mol.groundEnergy * ∫ (x : Config 8), χ x ^ 2 ≤ …
    simp (disch := fun_prop) only [integral_add, integral_finsetSum, show ∀ i, Mol.mass i = 1 from fun _ => rfl, ← sum_div]
    --> ⊢ ((∑ i, ∫ (x : Config 8), gradSqOf i χ x) / (2 * 1) + …) - … ≤ K * ((∑ i, ∫ (x : Config 8), gradSqOf i χ x) + ∫ (x : Config 8), χ x ^ 2)
    have : 0 ≤ ∑ i, ∫ x, gradSqOf i χ x := by unfold gradSqOf; /-> ⊢ 0 ≤ ∑ i, ∫ (x : Config 8), ∑ k, pd (unitOf i k) χ x ^ 2 -/ positivity
    have : 0 ≤ ∫ x, χ x^2 := by positivity
    nlinarith
  have r : c*qq ψ χ ≤ s*K*(c^2+∫ x, (∑ i, gradSqOf i χ x + χ x^2)) := le_of_mul_le_mul_left (by linear_combination P/4 + c^2/4*E + s^2*b) s0
  rw [qq, form, ← integral_const_mul, ← integral_sub (by fun_prop) (by fun_prop), ← icat, ← icat] at r
  --> r : c * ∫ (z : Y), ∑ i, ∑ k, pd (unitOf i k) ψ (cat z) * pd (unitOf i k) χ (cat z) / (2 * Mol.mass i) + Mol.potential (cat z) * (ψ (cat z) * χ (cat z)) - Mol.groundEnergy * (ψ (cat z) * χ (cat z)) ≤ s * K * (c ^ 2 + ∫ (z : Y), ∑ i, gradSqOf i χ (cat z) + χ (cat z) ^ 2)
  simp only [pd_L cat, cat_ev, Fintype.sum_prod_type]
  --> ⊢ c * ∫ (z : Y), ∑ x, ∑ x_1, pd (unitOf (ix x) x_1) ψ (cat z) * pd (unitOf (ix x) x_1) χ (cat z) / 2 + (VV z.1 + VV z.2 + W z) * (ψ (cat z) * χ (cat z)) ≤ s * K * (c ^ 2 + ∫ (z : Y), ∑ x, ∑ x_1, pd (unitOf (ix x) x_1) χ (cat z) ^ 2 + χ (cat z) ^ 2)
  simp only [← ix.sum_comp, gradSqOf, pot_cat, show ∀ i, Mol.mass i = 1 from fun _ => rfl, mul_one] at r
  --> r : c * ∫ (z : Y), ∑ i, ∑ x, pd (unitOf (ix i) x) ψ (cat z) * pd (unitOf (ix i) x) χ (cat z) / 2 + (coulomb nuclei z.1 + coulomb nuclei z.2 + W z + nuclearRepulsion nuclei) * (ψ (cat z) * χ (cat z)) - … ≤ s * K * (c ^ 2 + ∫ (z : Y), ∑ i, ∑ k, pd (unitOf (ix i) k) χ (cat z) ^ 2 + χ (cat z) ^ 2)
  refine le_of_eq_of_le ?_ r
  --> ⊢ … = c * ∫ (z : Y), ∑ i, ∑ x, pd (unitOf (ix i) x) ψ (cat z) * pd (unitOf (ix i) x) χ (cat z) / 2 + (coulomb nuclei z.1 + coulomb nuclei z.2 + W z + nuclearRepulsion nuclei) * (ψ (cat z) * χ (cat z)) - Mol.groundEnergy * (ψ (cat z) * χ (cat z))
  congr 2; ext z; unfold VV; /-> z : Y  ⊢ … + (coulomb nuclei z.1 + (nuclearRepulsion nuclei - Mol.groundEnergy) / 2 + (coulomb nuclei z.2 + (nuclearRepulsion nuclei - Mol.groundEnergy) / 2) + W z) * (ψ (cat z) * χ (cat z)) = … -/ ring

lemma same (h : Pauli 4 ψ) (x : Exchanges fl ψ) : Same ψ := fun i => by
  --> ⊢ ∃ σ, Exchanges σ ψ ∧ σ 0 = i
  by_cases k : i.val < 4
  --> k : ↑i < 4
  · exact ⟨_, .of_pauli h (i := 0) (j := i) (by simp [k]), by simp⟩
  --> k : ¬↑i < 4
  · exact ⟨_, (Exchanges.of_pauli h (i := fl 0) (j := i) (iff_of_false (by decide) k)).mul x, by simp⟩
lemma good (h : PT ψ) (n : ∫ x, ψ x^2 = 1) (x : Exchanges fl ψ) (p0 : 0 ≤ p) (hp : ∀ i, ∫ x, gradSqOf i ψ x = p^2) : Good (fun z => ψ (cat z)) p := by
  have t := h.1
  --> t : Test ψ
  have a (i c) : B (fun x : Config 8 => 1/‖x i-c‖*ψ x) (2*p) := ⟨Decays₂.memLp (by fun_prop), by positivity, by
    --> i : Fin 8;  c : Space  ⊢ ∫ (x : Config 8), (1 / ‖x i - c‖ * ψ x) ^ 2 ≤ (2 * p) ^ 2
    simp only [mul_pow, one_div_pow]; /-> ⊢ ∫ (x : Config 8), 1 / ‖x i - c‖ ^ 2 * ψ x ^ 2 ≤ 2 ^ 2 * p ^ 2 -/ linarith [hardy_nucleus t i c, hp i]⟩
  have b (i j) (e : i ≠ j) : B (fun x : Config 8 => 1/‖x i-x j‖*ψ x) (2*p) := ⟨Decays₂.memLp (by fun_prop), by positivity, by
    --> i j : Fin 8;  e : i ≠ j  ⊢ ∫ (x : Config 8), (1 / ‖x i - x j‖ * ψ x) ^ 2 ≤ (2 * p) ^ 2
    simp only [mul_pow, one_div_pow]; /-> ⊢ ∫ (x : Config 8), 1 / ‖x i - x j‖ ^ 2 * ψ x ^ 2 ≤ 2 ^ 2 * p ^ 2 -/ linarith [hardy_pair t e, hp i]⟩
  refine ⟨t.comp (.equiv cat) cat.contDiff, anti_iff.1 h.2, (icat _).trans n, fun a b => ?_, fun a => ?_,
    fun i c => by simpa using (a (ix (.inl i)) c).comp cat_mp, fun i c => by simpa using (a (ix (.inr i)) c).comp cat_mp,
    fun i j => by simpa using (b (ix (.inl i)) (ix (.inr j)) (by simp)).comp cat_mp⟩
  --> a b : X  ⊢ ψ (cat (b, a)) ^ 2 = ψ (cat (a, b)) ^ 2
  · rw [← fl_cat a b]; /-> ⊢ ψ (cat (a, b) ∘ ⇑fl) ^ 2 = ψ (cat (a, b)) ^ 2 -/ rcases x with x | x <;> simp [x]
  --> a : Ix  ⊢ B (pd (ev a) fun z => ψ (cat z)) p
  · rw [funext (pd_L cat ψ (ev a)), cat_ev]
    --> ⊢ B (fun x => pd (unitOf (ix a.1) a.2) ψ (cat x)) p
    refine B.comp ⟨(t.pd _).memLp, p0, ?_⟩ cat_mp
    --> ⊢ ∫ (x : Config 8), pd (unitOf (ix a.1) a.2) ψ x ^ 2 ≤ p ^ 2
    rw [← hp (ix a.1)]
    --> ⊢ ∫ (x : Config 8), pd (unitOf (ix a.1) a.2) ψ x ^ 2 ≤ ∫ (x : Config 8), gradSqOf (ix a.1) ψ x
    exact integral_mono (by fun_prop) (by fun_prop) fun x => single_le_sum (f := fun k => pd (unitOf (ix a.1) k) ψ x^2) (fun _ _ => sq_nonneg _) (mem_univ _)
lemma det_cat (f : Fin 8 → Space → ℝ) (z : Y) : determinant 4 f (cat z) = (Matrix.of fun i j => f (ix (.inl j)) (z.1 i)).det * (Matrix.of fun i j => f (ix (.inr j)) (z.2 i)).det := by
  rw [determinant, ← Matrix.det_submatrix_equiv_self ix, ← Matrix.det_fromBlocks_zero₂₁ _ 0]
  --> ⊢ ((Matrix.of fun i j => if ↑i < 4 ↔ ↑j < 4 then f j (cat z i) else 0).submatrix ⇑ix ⇑ix).det = (Matrix.fromBlocks … 0 0 …).det
  congr 1; /-> ⊢ … ⇑ix ⇑ix = Matrix.fromBlocks … 0 0 … -/ ext (i | i) (j | j) <;> simp only [Matrix.submatrix_apply, Matrix.of_apply, ixl, ixr] <;> simp
lemma det_B {f : Fin 8 → Space → ℝ} (h : ∀ j, MemLp (f j) 2) (n : ∫ x, determinant 4 f x^2 = 1) : B (determinant 4 f) 1 := by
  refine ⟨(memLp_two_iff_integrable_sq ?_).2 (.of_integral_ne_zero (by simp [n])), zero_le_one, by simp [n]⟩
  --> ⊢ AEStronglyMeasurable (determinant 4 f) volume
  unfold determinant; simp only [Matrix.det_apply', Matrix.of_apply]
  --> ⊢ AEStronglyMeasurable (fun x => ∑ σ, ↑↑(Equiv.Perm.sign σ) * ∏ i, if ↑(σ i) < 4 ↔ ↑i < 4 then f i (x (σ i)) else 0) volume
  refine Finset.aestronglyMeasurable_fun_sum _ fun σ _ => .const_mul (Finset.aestronglyMeasurable_fun_prod _ fun i _ => ?_) _
  --> σ : Equiv.Perm (Fin 8);  x✝¹ : σ ∈ univ;  i : Fin 8;  x✝ : i ∈ univ
  --> ⊢ AEStronglyMeasurable (fun x => if ↑(σ i) < 4 ↔ ↑i < 4 then f i (x (σ i)) else 0) volume
  split_ifs
  --> h✝ : ↑(σ i) < 4 ↔ ↑i < 4  ⊢ AEStronglyMeasurable (fun x => f i (x (σ i))) volume
  · exact (h i).1.comp_quasiMeasurePreserving (Measure.quasiMeasurePreserving_eval (fun _ : Fin 8 => (volume : Measure Space)) (σ i))
  --> h✝ : ¬(↑(σ i) < 4 ↔ ↑i < 4)  ⊢ AEStronglyMeasurable (fun x => 0) volume
  · exact aestronglyMeasurable_const

lemma result (F : Up.Facts) : quantity ∈ Set.Icc 0 (1-1.047e-14) := by
  rw [quantity, groundValue_eq_liminf]
  --> ⊢ liminf (determinantWeight 4) (nearGround (molecule 8 4 nuclei)) ∈ Set.Icc 0 (1 - 1047e-17)
  refine liminf_mem (.of_forall fun ψ => Real.sSup_nonneg (by rintro _ ⟨_, _, _, rfl⟩; positivity)) fun H => ?_
  --> H : ∀ᶠ (x : Config 8 → ℝ) in nearGround (molecule 8 4 nuclei), ¬(fun t => determinantWeight 4 t ≤ 1 - 1047e-17) x
  --> ⊢ False
  obtain ⟨e1, h1, H⟩ := eventually_nearGround.1 (H.and (nearGround_state (upper F)))
  --> e1 : ℝ;  h1 : e1 > 0
  --> H : ∀ (ψ : (Fin 8 → Space) → ℝ), (molecule 8 4 nuclei).IsState ψ → (molecule 8 4 nuclei).energy ψ ≤ (molecule 8 4 nuclei).groundEnergy + e1 → ¬… ψ ∧ (molecule 8 4 nuclei).IsState ψ ∧ (molecule 8 4 nuclei).energy ψ < nuclearRepulsion nuclei - 38
  obtain ⟨e2, h2, st⟩ := stat (τ := 1e-20) (by norm_num)
  --> e2 : ℝ;  h2 : e2 > 0
  --> st : ∀ (ψ : Config 8 → ℝ), PT ψ → qq ψ ψ ≤ e2 → Stat VV (fun z => ψ (cat z)) 1e-20
  obtain ⟨ψ, s, x, E⟩ := sym_state (lt_min h1 h2)
  --> ψ : (Fin 8 → Space) → ℝ;  s : Mol.IsState ψ;  x : Exchanges fl ψ
  --> E : Mol.energy ψ ≤ Mol.groundEnergy + min e1 e2
  obtain ⟨no, -, U⟩ := H ψ s (E.trans (by simp))
  --> no : ¬(fun t => determinantWeight 4 t ≤ 1 - 1047e-17) ψ
  --> U : (molecule 8 4 nuclei).energy ψ < nuclearRepulsion nuclei - 38
  have h : PT ψ := ⟨⟨s.1, s.2.1⟩, s.2.2.1⟩
  have n := s.2.2.2
  --> n : ∫ (x : Fin 8 → Space), ψ x ^ 2 = 1
  have S := same h.2 x
  --> S : Same ψ
  obtain ⟨p, p0, hp⟩ : ∃ p, 0 ≤ p ∧ ∀ i, ∫ x, gradSqOf i ψ x = p^2 := ⟨√(∫ x, gradSqOf 0 ψ x), sqrt_nonneg _, fun i => by
    --> i : Fin 8  ⊢ ∫ (x : Config 8), gradSqOf i ψ x = √(∫ (x : Config 8), gradSqOf 0 ψ x) ^ 2
    obtain ⟨σ, h, rfl⟩ := S i; /-> σ : Equiv.Perm (Fin 8);  h : Exchanges σ ψ  ⊢ ∫ (x : Config 8), gradSqOf (σ 0) ψ x = √(∫ (x : Config 8), gradSqOf 0 ψ x) ^ 2 -/ rw [h.gradSqOf_eq, sq_sqrt (by unfold gradSqOf; /-> ⊢ 0 ≤ ∫ (x : Config 8), ∑ k, pd (unitOf 0 k) ψ x ^ 2 -/ positivity)]⟩
  have g := good h n x p0 hp
  --> g : Good (fun z => ψ (cat z)) p
  obtain ⟨p1, u, c, u0, u1, pu, hv⟩ := ladder h.1 n S hp U.le
  --> p1 : p ≤ 20;  u : ℝ;  c : Space;  u0 : 0.45 ≤ u;  u1 : u ≤ 240;  pu : p ≤ 11.4 * u
  --> hv : 237e-4 + M ψ (u ^ 2) c ^ 2 ≤ M ψ (2 * u ^ 2) c
  have eM (t) : ∫ z : Y, FF t c z.2*ψ (cat z)^2 = M ψ t c := by
    have := icat fun x => ∑ i, ga t c (x (ix (.inr i)))*ψ x^2
    --> this : ∫ (z : Y), ∑ i, ga t c (cat z (ix (Sum.inr i))) * ψ (cat z) ^ 2 = ∫ (x : Config 8), ∑ i, ga t c (x (ix (Sum.inr i))) * ψ x ^ 2
    simp only [cat_ap, Sum.elim_inr] at this
    --> this : ∫ (z : Y), ∑ x, ga t c (z.2 x) * ψ (cat z) ^ 2 = ∫ (x : Config 8), ∑ i, ga t c (x (ix (Sum.inr i))) * ψ x ^ 2
    simp only [FF, sum_mul, this]
    --> ⊢ ∫ (x : Config 8), ∑ i, ga t c (x (ix (Sum.inr i))) * ψ x ^ 2 = M ψ t c
    rw [integral_finsetSum _ fun i _ => ga_int h.1 _ _ _, sum_congr rfl fun i _ => S.m _ _]; /-> ⊢ ∑ i, ∫ (x : Config 8), ga t c (x 0) * ψ x ^ 2 = M ψ t c -/ simp [M]
  refine no (Real.sSup_le ?_ (by norm_num))
  --> ⊢ ∀ x ∈ {w | ∃ φ, (∀ (j : Fin 8), MemLp (φ j) 2 volume) ∧ ∫ (x : Fin 8 → Space), determinant 4 φ x ^ 2 = 1 ∧ w = (∫ (x : Fin 8 → Space), determinant 4 φ x * ψ x) ^ 2}, x ≤ 1 - 1047e-17
  rintro _ ⟨f, m, d, rfl⟩
  --> f : Fin 8 → Space → ℝ;  m : ∀ (j : Fin 8), MemLp (f j) 2 volume
  --> d : ∫ (x : Fin 8 → Space), determinant 4 f x ^ 2 = 1
  --> ⊢ (∫ (x : Fin 8 → Space), determinant 4 f x * ψ x) ^ 2 ≤ 1 - 1047e-17
  by_contra! w
  --> w : 1 - 1047e-17 < (∫ (x : Fin 8 → Space), determinant 4 f x * ψ x) ^ 2  ⊢ False
  have P := g.pur ((det_B m d).comp cat_mp) fun z => by simp only [Q2, P2, det_cat]; /-> z : Z  ⊢ (long) -/ ring
  --> P : 4 * (∫ (z : Y), determinant 4 f (cat z) * ψ (cat z)) ^ 2 - 3 ≤ ∫ (z : Z), Q2 (fun z => ψ (cat z)) z * P2 (fun z => ψ (cat z)) z
  rw [icat fun x => determinant 4 f x*ψ x] at P
  --> P : 4 * (∫ (x : Config 8), determinant 4 f x * ψ x) ^ 2 - 3 ≤ …
  have K := g.key (V := VV) (by unfold VV; fun_prop) (st ψ h (by rw [qq_self, n]; linarith [min_le_right e1 e2])) (by norm_num) (u := u) (by linarith) c (v := 0.0237) (by norm_num) (by rwa [eM, eM]) (η := 2.895e-7) (by norm_num) (by linarith)
  --> K : 1.02 * u * 237e-4 ^ 2 ≤ 2895e-10 * p * (29.04 * u + 122.56) + 1e-20 * (2 + 24 * (u + p) ^ 2)
  have : (u+p)^2 ≤ 260^2 := by gcongr; /-> ⊢ u + p ≤ 260 -/ linarith
  have : p*u ≤ 20*u := by gcongr
  linarith

end Sol
end

theorem main : Facts → Claim (0) ∧ ¬Claim (0.99999999999998954) := fun h =>
  ⟨(Sol.result h.Up).1, fun k => absurd (le_trans k (Sol.result h.Up).2) (by norm_num)⟩
end
```
